# The exclusion energy of two anyons: bounds proved in Lean

## Problem

I want a rigorous lower bound on the least kinetic energy of two semions, which are anyons with the exchange phase exp(iπα) and α = 0.5, in a unit square with free (Neumann) boundary conditions. They are written as bosons that each carry a thin tube of flux 2πα, so that H = ∑ (-i∇ + A)²/2 with ħ = m = 1, and the wavefunction vanishes where they meet. Bosons would have the energy 0, and fermions π²/2. This number measures how much of an exclusion principle anyons obey, and it enters the lower bounds on the energy of the anyon gas. The known value, from my own variational calculation with an extrapolation, is 2.476.

## Result

The exact value is between 2.4762988439596680546004960904410841454082292251417070313 and 2.4762988439596680546004960904410841454082292251417072286. The bounds differ by 8.0e-53 of the upper one. The known value quoted above is only approximate.

## The claim in Lean 4

```lean
import Mathlib

open MeasureTheory

abbrev Space := EuclideanSpace ℝ (Fin 2)

/-- Exchanging two anyons gives a phase of `π * statistics`: 0 is for bosons, and 1 for fermions. -/
noncomputable def statistics : ℝ := 0.5

/-- The length of the box, whose width is 1. -/
noncomputable def aspect : ℝ := 1

/-- The vector potential that anyon `i` feels, from a thin tube of flux on each of the others. -/
noncomputable def vectorPotential {N : ℕ} (x : Fin N → Space) (i : Fin N) : Space :=
  ∑ j ∈ {i}ᶜ, (statistics / ‖x i - x j‖ ^ 2) • !₂[x j 1 - x i 1, x i 0 - x j 0]

/-- The density of the kinetic energy, which is `(-i∇ + A)² / 2` for each anyon. -/
noncomputable def kinetic {N : ℕ} (ψ : (Fin N → Space) → ℂ) (x : Fin N → Space) : ℝ :=
  ∑ i, ∑ k, ‖-Complex.I * fderiv ℝ ψ x (Pi.single i (EuclideanSpace.single k 1)) +
    vectorPotential x i k * ψ x‖ ^ 2 / 2

/-- `ψ` is smooth and symmetric, and vanishes near every arrangement in which two anyons meet. -/
def IsWavefunction {N : ℕ} (ψ : (Fin N → Space) → ℂ) : Prop :=
  ContDiff ℝ (⊤ : ℕ∞) ψ ∧ HasCompactSupport ψ ∧
    (∀ i j : Fin N, ∀ x, ψ (x ∘ Equiv.swap i j) = ψ x) ∧ ∀ x ∈ tsupport ψ, Function.Injective x

/-- The arrangements in which both anyons are in the box. -/
def box : Set (Fin 2 → Space) :=
  {x | ∀ i, x i 0 ∈ Set.Icc 0 aspect ∧ x i 1 ∈ Set.Icc 0 1}

/-- Every state in the box has energy at least `bound`. It needn't vanish on the walls. -/
def Claim (bound : ℝ) : Prop :=
  ∀ ψ : (Fin 2 → Space) → ℂ, IsWavefunction ψ →
    bound * ∫ x in box, ‖ψ x‖ ^ 2 ≤ ∫ x in box, kinetic ψ x
```

## Numerical facts

These assertions were checked in ball arithmetic. The proof assumes them, as the proposition `Facts` about exact real numbers, with their definitions in the namespace `Numerics`. A body of `...` stands for an array in the certificate.

```python
# Two anyons in a box. See solver/README.md for the argument.
# The index b is 0 for the lower bound and 1 for the upper bound.
# The index X is 0 for the component with free walls, and 1 for the one that vanishes on the first two faces.
bits = 448
alpha = real(1/2)
length = real(1)
low = real(2.4762988439596680546004960904410841454082292251417070313)
high = real(2.4762988439596680546004960904410841454082292251417072286)
slack = 1e-56

def size(i: Nat) -> Nat: ...
s = size(0)
nb = size(1)
n = s * nb
vectors = size(2)
c = 1 / length ** 2
cs = cos(alpha * (pi / 2))
sn = sin(alpha * (pi / 2))
eps = 20 * slack
least = 1 - 3 * slack

@table(2)
def energy(b: Nat) -> Real:
    return low + 2 * eps * (1 + c) if b == 0 else high * (least * least) ** 4

assert 0 < n and 0 < slack and 0 < least and 1 <= length and 0 <= high and sn != 0
assert 0 < energy(0) and energy(0) <= 5.0625 * c

# ---- The functions cosh(k (1 - x)) / cosh k on [0, 1]. For the lower bound, the last one is a cosine.
def rate(b: Nat, a: Nat) -> Real: ...

@table(2, n + 1)
def zz(b: Nat, a: Nat) -> Real:
    return -2.25 ** 2 if b == 0 and a == n else rate(b, a) ** 2

@table(2, n + 1)
def dd(b: Nat, a: Nat) -> Real:
    return -2.25 * sin(2.25) / cos(2.25) if b == 0 and a == n else rate(b, a) * (1 - exp(-rate(b, a)) ** 2) / (1 + exp(-rate(b, a)) ** 2)

@table(2, n + 1, n + 1)
def G(b: Nat, i: Nat, j: Nat) -> Real:
    return (1 if i == 0 else (dd(b, i) + zz(b, i) - dd(b, i) ** 2) / (2 * zz(b, i))) if i == j else (dd(b, i) - dd(b, j)) / (zz(b, i) - zz(b, j))

assert cos(2.25) != 0 and dd(0, n) != 0
assert all(rate(b, 0) == 0 and all(i == j or zz(b, i) != zz(b, j) for i in range(n + 1) for j in range(n + 1)) for b in range(2))

# ---- Nearly orthonormal eigenfunctions of the finite models. T gives the free ones, and U turns them into the fixed ones.
def word(b: Nat, t: Nat, w: Nat, a: Nat) -> Real: ...
def magnitude(b: Nat, t: Nat, a: Nat) -> Nat: ...

@table(2, 5, n + 1)
def given(b: Nat, t: Nat, a: Nat) -> Real:
    return sum(word(b, t, w, a) for w in range(size(3))) * real(2) ** magnitude(b, t, a) / real(2) ** 1100

@table(2, n + 1, n + 1)
def T(b: Nat, i: Nat, a: Nat) -> Real:
    return (1 - slack if a == 0 else 0) if i == 0 else (1 - slack) * given(b, 3, i) * given(b, 4, a) / (zz(b, a) + given(b, 0, i))

@table(2, 2, n + 1)
def level(b: Nat, X: Nat, i: Nat) -> Real:
    return given(b, X, i) - eps if b < X else given(b, X, i) + slack if X < b else given(b, X, i)

def cauchy(b: Nat, i: Nat, m: Nat) -> Real:
    return given(b, 2, m) if i == n else given(b, 2, m) / (given(b, 1, i) - given(b, 0, m))

@table(2, n + 1)
def scale(b: Nat, i: Nat) -> Real:
    return (1 - slack) / sqrt(sum(cauchy(b, i, m) ** 2 for m in range(n + b)))

# The boundary values of the free modes (b = 0), or the coefficients of a constant in the fixed ones (b = 1).
@table(2, n + 1)
def beta(b: Nat, i: Nat) -> Real:
    return given(0, 2, i) / (1 - slack) if b == 0 else scale(1, i) * cauchy(1, i, 0) / (1 - slack) ** 2

spring = (1 - slack) * given(0, 3, n)

@table(2, n + 1)
def edge(b: Nat, m: Nat) -> Real:
    return sum(T(b, m, a) for a in range(n + b))

@table(n, n + 1)
def fixed(i: Nat, m: Nat) -> Real:
    return -sum(scale(1, i) * cauchy(1, i, a + 1) * edge(1, a + 1) for a in range(n)) / (1 - slack) if m == 0 else scale(1, i) * cauchy(1, i, m)

@table(2, n + 1, n + 1)
def U(b: Nat, i: Nat, m: Nat) -> Real:
    return scale(0, i) * cauchy(0, i, m) if b == 0 else fixed(i, m) if i < n else ((real(1) if m == 0 else 0) - sum(beta(1, k) * fixed(k, m) for k in range(n))) / beta(1, n)

@table(2, n + 1, n + 1)
def Ut(b: Nat, m: Nat, i: Nat) -> Real:
    return U(b, i, m)

# The test functions that prove the lower model.
@table(n + 1, n)
def inner(m: Nat, a: Nat) -> Real:
    return (spring * sum(beta(0, i) * T(0, i, a) for i in range(n)) if m == n else (5.0625 - level(0, 0, m)) * T(0, m, a)) / (zz(0, a) + 5.0625)

@table(n + 1, n + 1)
def H(m: Nat, a: Nat) -> Real:
    return inner(m, a) if a < n else ((spring if m == n else 0) - sum(inner(m, k) * dd(0, k) for k in range(n))) / dd(0, n)

@table(n + 1)
def mean(m: Nat) -> Real:
    return (1 / (1 - slack) if m == 0 else 0) - sum(H(m, a) * G(0, 0, a) for a in range(n + 1))

@table(2, n + 1, n + 1)
def K(b: Nat, i: Nat, j: Nat) -> Real:
    return dd(0, j) - zz(0, j) * G(0, i, j) - 5.0625 * G(0, i, j) if b == 0 else dd(1, j) - zz(1, j) * G(1, i, j)

# The products G Tᵀ, K Hᵀ and K Tᵀ. Their Cauchy structure saves a factor of n, but rounds too much for the lowest modes.
@table(2, n + 1)
def slope(b: Nat, j: Nat) -> Real:
    return sum(dd(b, k) * T(b, j, k) for k in range(n + b))

@table(2, n + 1)
def pull(b: Nat, a: Nat) -> Real:
    return sum(G(b, a, k) * given(b, 4, k) for k in range(n + b))

def regular(b: Nat, j: Nat) -> Nat:
    return 1 if 0 < j and j < n and 0 < given(b, 0, j) else 0

@table(2, n + 1, n + 1)
def GT(b: Nat, j: Nat, a: Nat) -> Real:
    return (((1 - slack) * given(b, 3, j) * pull(b, a) + dd(b, a) * edge(b, j) - slope(b, j)) / (zz(b, a) + given(b, 0, j))
            if regular(b, j) == 1 and a < n and n // 2 < max(j, a) else sum(G(b, a, k) * T(b, j, k) for k in range(n + b)))

@table(n + 1, n + 1)
def KH(j: Nat, a: Nat) -> Real:
    return (level(0, 0, j) - 5.0625) * GT(0, j, a) if j < n else sum(K(0, a, k) * H(j, k) for k in range(n + 1))

@table(n + 1, n + 1)
def KT(j: Nat, a: Nat) -> Real:
    return (slope(1, j) - (1 - slack) * given(1, 3, j) * pull(1, a) + given(1, 0, j) * GT(1, j, a)
            if regular(1, j) == 1 and n // 6 < j else sum(K(1, a, k) * T(1, j, k) for k in range(n + 1)))

@table(2, n + 1, n + 1)
def EU(b: Nat, i: Nat, a: Nat) -> Real:
    return (level(0, 1, a) - 5.0625) * U(0, a, i) if b == 0 else level(1, 0, a) * U(1, i, a)

# Eight symmetric matrices, of which we compute the lower triangles.
def entry(t: Nat, i: Nat, j: Nat) -> Real:
    return (sum(T(0, i, a) * GT(0, j, a) for a in range(n)) if t == 0 else
            sum(H(i, a) * KH(j, a) for a in range(n + 1)) if t == 1 else
            sum(U(0, i, a) * U(0, j, a) for a in range(n)) if t == 2 else
            sum(EU(0, i, a) * Ut(0, j, a) for a in range(n)) if t == 3 else
            sum(T(1, i, a) * GT(1, j, a) for a in range(n + 1)) if t == 4 else
            sum(T(1, i, a) * KT(j, a) for a in range(n + 1)) if t == 5 else
            sum(U(1, i, a) * U(1, j, a) for a in range(n + 1)) if t == 6 else
            sum(EU(1, i, a) * U(1, j, a) for a in range(n + 1)))

# Partial fractions give the products of U more quickly.
assert all(given(b, 1, i) != given(b, 0, m) for b in range(2) for i in range(n) for m in range(n + b))

@table(8, n)
def fraction(t: Nat, i: Nat) -> Real:
    return (sum(given(0, 2, a) * U(0, i, a) for a in range(n)) if t == 2 else
            sum(scale(0, a) * EU(0, i, a) * (given(0, 0, i) - given(0, 0, 0)) / (given(0, 1, a) - given(0, 0, 0)) for a in range(n)) if t == 3 else
            sum(given(1, 2, a + 1) * U(1, i, a + 1) for a in range(n)) if t == 6 else
            sum(given(1, 2, a + 1) * EU(1, i, a + 1) for a in range(n)))

def shortcut(t: Nat, i: Nat, j: Nat) -> Real:
    return ((scale(0, i) * fraction(t, j) - scale(0, j) * fraction(t, i)) / (given(0, 1, i) - given(0, 1, j)) if t == 2 else
            (given(0, 2, j) * fraction(t, i) - given(0, 2, i) * fraction(t, j)) / (given(0, 0, i) - given(0, 0, j)) if t == 3 else
            (scale(1, i) * fraction(t, j) - scale(1, j) * fraction(t, i)) / (given(1, 1, i) - given(1, 1, j)) +
            (U(1, i, 0) if t == 6 else EU(1, i, 0)) * U(1, j, 0) if t == 6 or t == 7 else entry(t, i, j))

@table(8, n + 1, n + 1)
def triangle(t: Nat, i: Nat, j: Nat) -> Real:
    return 0 if i < j else shortcut(t, i, j) if (
        j < i and i < n and given(0, 1, i) != given(0, 1, j) and given(0, 0, i) != given(0, 0, j) and given(1, 1, i) != given(1, 1, j)) else entry(t, i, j)

def matrix(t: Nat, i: Nat, j: Nat) -> Real:
    return triangle(t, j, i) if i < j else triangle(t, i, j)

assert psd(n, lambda i, j: (real(1) if i == j else 0) - matrix(0, i, j))
assert psd(n + 1, lambda i, j: ((spring if i == n else level(0, 0, i) - 5.0625 + eps) if i == j else 0) - matrix(1, i, j) - 5.0625 * mean(i) * mean(j))
assert psd(n, lambda i, j: (real(1) if i == j else 0) - matrix(2, i, j))
assert psd(n, lambda i, j: (level(0, 0, i) - 5.0625 if i == j else 0) + spring * beta(0, i) * beta(0, j) - matrix(3, i, j))
assert psd(n + 1, lambda i, j: (real(1) if i == j else 0) - matrix(4, i, j))
assert psd(n + 1, lambda i, j: matrix(4, i, j) - (least if i == j else 0))
assert psd(n + 1, lambda i, j: (level(1, 0, i) if i == j else 0) - matrix(5, i, j))
assert psd(n + 1, lambda i, j: (real(1) if i == j else 0) - matrix(6, i, j))
assert psd(n + 1, lambda i, j: least * matrix(6, i, j) - (least * least if i == j else 0))
assert psd(n, lambda i, j: (level(1, 1, i) if i == j else 0) - matrix(7, i, j))

# Without the constraint, the lower model has just one state below the bound.
assert 0 < spring and level(0, 0, 0) == 0 and beta(1, n) != 0
assert all(energy(0) < 2 * c * level(0, 1, i) and (i == 0 or energy(0) < c * level(0, 0, i)) and 0 < level(1, 1, i) for i in range(n))
assert all(0 <= level(1, 0, i) for i in range(n + 1))

# ---- The trial functions on the third face. Each layer is a combination of slices, and each slice is a sum of ±z zᵀ.
# Each z is stored as a few coefficients for each stretch of its entries. The proof needn't know how they are unpacked.
width = size(7)
stretches = size(8)
assert width * stretches == n

def stored(b: Nat, R: Nat, v: Nat) -> Nat: ...
def change(e: Nat) -> Nat: ...
def stream(w: Nat) -> Nat: ...
def step(b: Nat, t: Nat, v: Nat) -> Nat: ...
def tilt(b: Nat, t: Nat, i: Nat) -> Nat: ...
def shape(w: Nat, b: Nat, i: Nat, q: Nat) -> Nat: ...

def kept(b: Nat, R: Nat, v: Nat) -> Nat:
    return min(stored(b, R, v), width)

@table(2 * vectors * stretches + 1)
def start(g: Nat) -> Nat:
    return 0 if g == 0 else start(g - 1) + kept((g - 1) // stretches // vectors, (g - 1) % stretches, (g - 1) // stretches % vectors)

# The lengths are stored as differences, from the last coefficient of each stretch to its first.
def digits(g: Nat, e: Nat) -> Nat:
    return sum(change(start(g) + k) for k in range(e + 1)) % 256

@table(2 * vectors * stretches)
def span(g: Nat) -> Nat:
    return sum(digits(g, e) for e in range(start(g + 1) - start(g)))

@table(2 * vectors * stretches + 1)
def offset(g: Nat) -> Nat:
    return 0 if g == 0 else offset(g - 1) + span(g - 1)

def field(place: Nat, count: Nat) -> Nat:
    return (stream(place // 32) + stream(place // 32 + 1) * 2 ** 32) // 2 ** (place % 32) % 2 ** count

@table(3000)
def unit(e: Nat) -> Real:
    return real(2) ** 1024 / real(2) ** e

def fineness(b: Nat, v: Nat, t: Nat, i: Nat) -> Nat:
    tilted = step(b, 0, v) + tilt(b, t, i)
    return max(min(tilted, step(b, 1, v)) if b == 0 else max(tilted, step(b, 1, v)), step(b, 2, v)) // 4

def unpack(b: Nat, v: Nat, R: Nat, q: Nat) -> Real:
    g = (b * vectors + v) * stretches + R
    e = kept(b, R, v) - 1 - q
    place = offset(g) + sum(digits(g, k) for k in range(e))
    count = digits(g, e) - 1
    whole = real(2) ** count + sum(field(place + 30 * k, min(30, count - 30 * k)) * real(2) ** (30 * k) for k in range((count + 29) // 30))
    return 0 if digits(g, e) == 0 else (whole if field(place + count, 1) == 0 else -whole) * unit(fineness(b, v, 0, width * R + q))

@table(2, vectors, stretches, width)
def coefficient(b: Nat, v: Nat, R: Nat, q: Nat) -> Real:
    return unpack(b, v, R, q) if q < kept(b, R, v) else 0

@table(2, n, width)
def basis(b: Nat, i: Nat, q: Nat) -> Real:
    return sum(shape(w, b, i, q) * unit(1134 - 8 * w) for w in range(14)) - 2

# This is x, but the checker keeps fewer of its digits, in a wider ball, which makes products faster.
def trim(x: Real, large: Real) -> Real:
    return x + large - large

@table(2, n + 1, stretches, width)
def turned(b: Nat, m: Nat, R: Nat, q: Nat) -> Real:
    return sum(basis(b, width * R + l, q) * Ut(b, m, width * R + l) for l in range(width))

@table(2, n + 1, stretches, width)
def trimmed(b: Nat, m: Nat, R: Nat, q: Nat) -> Real:
    return trim(turned(b, m, R, q), unit(1024 - size(15)))

# We evaluate only the modes below cutoff(b) one by one.
def cutoff(b: Nat) -> Nat:
    return min(size(11 + b), n)

@table(2, 2, max(cutoff(0), cutoff(1)), vectors)
def z(b: Nat, X: Nat, i: Nat, v: Nat) -> Real:
    return (trim(sum(coefficient(b, v, R, q) * trimmed(b, i, R, q) for R in range(stretches) for q in range(kept(b, R, v))),
                 unit(fineness(b, v, 1, i) - size(14))) if X == 0 else
            sum(coefficient(b, v, i // width, q) * basis(b, i, q) for q in range(kept(b, i // width, v))) if i < n else 0)

# Group 2p has the positive terms of slice p, and group 2p + 1 the negative ones, with the longest vectors first.
def first(b: Nat, g: Nat) -> Nat: ...
def members(b: Nat, g: Nat) -> Nat: ...
def reaching(b: Nat, R: Nat, g: Nat) -> Nat: ...

def alive(b: Nat, X: Nat, i: Nat, g: Nat) -> Nat:
    return members(b, g) if X == 0 or cutoff(b) <= i else min(reaching(b, i // width, g), members(b, g))

assert all(m < alive(b, 1, i, g) or z(b, 1, i, first(b, g) + m) == 0 for b in range(2) for i in range(cutoff(b)) for g in range(2 * size(4)) for m in range(members(b, g)))

def dot(b: Nat, X: Nat, i: Nat, j: Nat, g: Nat) -> Real:
    o = first(b, g)
    return sum(z(b, X, i, o + m) * z(b, X, j, o + m) for m in range(alive(b, X, i, g)))

def piece(b: Nat, X: Nat, i: Nat, j: Nat, p: Nat) -> Real:
    return dot(b, X, i, j, 2 * p) - dot(b, X, i, j, 2 * p + 1) if p < size(4) else 0

def terms(b: Nat, l: Nat) -> Nat: ...
def source(b: Nat, l: Nat, q: Nat) -> Nat: ...
def factor(w: Nat, b: Nat, l: Nat, q: Nat) -> Real: ...

@table(2, n + 1, size(5))
def mix(b: Nat, l: Nat, q: Nat) -> Real:
    return factor(0, b, l, q) + factor(1, b, l, q)

assert sn * beta(0, 0) * sum(mix(0, 0, q) * piece(0, 0, 0, 0, source(0, 0, q)) for q in range(terms(0, 0))) != 0

# ---- The energies of the trial functions.
# For each block of rows, plan says where its near columns begin and the degree for the far ones.
# It also limits the degree for each block of columns. Any plan gives an upper bound.
def choice(b: Nat, X: Nat, t: Nat, B: Nat, i: Nat, j: Nat) -> Nat: ...

@table(2, 2, n // size(6) + 1, n // size(6) + 1, 3, nb + 1)
def plan(b: Nat, X: Nat, i: Nat, j: Nat, t: Nat, B: Nat) -> Nat:
    return B + 1 - choice(b, X, t, B, i, j) if t == 0 else choice(b, X, t, B, i, j)

@table(2, n + 1)
def weight(b: Nat, l: Nat) -> Real:
    return beta(b, l) ** 2

@table(2, n)
def charge(b: Nat, l: Nat) -> Real:
    return weight(0, l) if b == 0 else weight(1, l) * level(1, 1, l)

@table(2, 17, n)
def power2(b: Nat, m: Nat, l: Nat) -> Real:
    return charge(b, l) * (-level(b, b, l)) ** m

@table(2, 17, n)
def power1(b: Nat, m: Nat, l: Nat) -> Real:
    return -2 * power2(b, m, l)

@table(2, 17, nb)
def power0(b: Nat, m: Nat, L: Nat) -> Real:
    return sum(power2(b, m, s * L + l) for l in range(s))

@table(n)
def inverse(k: Nat) -> Real:
    return 1 / level(1, 1, k)

@table(n)
def flux(k: Nat) -> Real:
    return (beta(1, k) * level(1, 1, k)) ** 2

@table(17, 17)
def binomial(m: Nat, k: Nat) -> Real:
    return choose(m + k, m)

def shift(b: Nat, X: Nat, i: Nat, j: Nat) -> Real:
    return c * (level(b, X, i) + level(b, X, j)) - energy(b)

def modes(b: Nat, X: Nat) -> Nat:
    return n + 1 if X < b else n

assert all(0 < shift(1, X, i, j) or all(shift(1, X, i, j) + level(1, 1, k) != 0 and shift(1, X, i, j) + level(1, 1, k) + level(1, 1, l) != 0 for k in range(n) for l in range(n))
           for X in range(2) for i in range(modes(1, X)) for j in range(modes(1, X)))

# The layers from size(9 + b) on are 0, so the highest blocks can be lumped together.
assert all(size(9 + b) <= n and all(l < size(9 + b) or terms(b, l) == 0 for l in range(n)) for b in range(2))

@table(2, 2, n + 1)
def floor(b: Nat, X: Nat, i: Nat) -> Real:
    return c * level(b, X, i) - energy(b)

def blocks(b: Nat, X: Nat, i: Nat, j: Nat) -> Nat:
    wanted = plan(b, X, i // size(6), j // size(6), 2, nb)
    return wanted if 0 < floor(b, X, i) and s * wanted <= n and size(9 + b) <= s * wanted else nb

@table(2, 2, n + 1, n)
def response(b: Nat, X: Nat, i: Nat, k: Nat) -> Real:
    return charge(b, k) / (floor(b, X, i) + level(b, b, k))

@table(2, cutoff(0), nb + 1)
def lumped_spring(X: Nat, i: Nat, B: Nat) -> Real:
    return 1 / (1 / spring + sum(response(0, X, i, s * B + k) for k in range(n - s * B)))

@table(nb + 1)
def lumped_weight(B: Nat) -> Real:
    return weight(1, n) + sum(weight(1, s * B + k) for k in range(n - s * B))

def pair(b: Nat, X: Nat, i: Nat, j: Nat) -> Real:
    a = shift(b, X, i, j)
    top = blocks(b, X, i, j)
    gi = i // size(6)
    gj = j // size(6)
    def planned(t: Nat, B: Nat) -> Nat:
        return plan(b, X, gi, gj, t, B)
    @table(size(4))
    def pieces(p: Nat) -> Real:
        return piece(b, X, i, j, p)
    @table(n + 1)
    def y(l: Nat) -> Real:
        return sum(mix(b, l, q) * pieces(source(b, l, q)) for q in range(terms(b, l)))
    @table(s * top)
    def yy(l: Nat) -> Real:
        return y(l) ** 2
    @table(b * s * top)
    def full(l: Nat) -> Real:
        return y(l) + y(n)
    @table(b * s * top)
    def mass(l: Nat) -> Real:
        return weight(b, l) * full(l) ** 2
    @table(b * top)
    def mass1(L: Nat) -> Real:
        return sum(mass(s * L + l) for l in range(s))
    @table(b * top // 8)
    def mass8(C: Nat) -> Real:
        return sum(mass1(8 * C + L) for L in range(8))
    def masses(B: Nat) -> Real:
        return sum(mass8(C) for C in range(B // 8)) + sum(mass1(8 * (B // 8) + L) for L in range(B % 8))
    @table(2 * planned(1, nb) + 1, 3, top)
    def moment(m: Nat, q: Nat, L: Nat) -> Real:
        return (0 if 2 * planned(2, L) < m else power0(b, m, L) if q == 0 else
                sum(power1(b, m, s * L + l) * y(s * L + l) for l in range(s)) if q == 1 else
                sum(power2(b, m, s * L + l) * yy(s * L + l) for l in range(s)))
    @table(2 * planned(1, nb) + 1, 3, top // 8)
    def moment8(m: Nat, q: Nat, C: Nat) -> Real:
        return sum(moment(m, q, 8 * C + L) for L in range(8))
    @table(2 * planned(1, nb) + 1, 3, top // 8 + 1)
    def running(m: Nat, q: Nat, B: Nat) -> Real:
        return sum(moment8(m, q, C) for C in range(B))
    def moments(m: Nat, q: Nat, B: Nat) -> Real:
        return running(m, q, B // 8) + sum(moment(m, q, 8 * (B // 8) + L) for L in range(B % 8))
    def rows(B: Nat) -> Real:
        cut = planned(0, B) if 0 < a else 0
        h = planned(1, B)
        before = 0 if b == 0 else masses(B)
        middle = 0 if b == 0 else before + mass1(B) * 0.5
        @table(2 * h + 1, 3)
        def shared(m: Nat, q: Nat) -> Real:
            return moments(m, q, B) + moment(m, q, B) * 0.5 if B < cut else moments(m, q, cut)
        def fast(k: Nat, A: Real, r: Real, t: Real) -> Real:
            def f(m: Nat) -> Real:
                return shared(m, 2) + t * (shared(m, 1) + t * shared(m, 0))
            def far() -> Real:
                return (r * (f(0) if h == 0 else f(0) + r * (f(1) + r * (f(2) if h == 1 else f(2) + r * (f(3) +
                        r * (f(4) if h == 2 else f(4) + r * (f(5) + r * (f(6) if h == 3 else f(6) + r * (f(7) +
                        r * (f(8) if h == 4 else f(8) + r * (f(9) + r * (f(10) if h == 5 else f(10) + r * (f(11) +
                        r * (f(12) if h == 6 else f(12) + r * (f(13) + r * (f(14) if h == 7 else f(14) + r * (f(15) +
                        r * f(16))))))))))))))))))
            def exact(l: Nat) -> Real:
                return charge(b, l) * (y(l) - t) ** 2 / (A + level(b, b, l))
            count = s * (B - cut) + k
            return far() if B < cut else far() + (sum(exact(s * cut + l) for l in range(count)) + exact(s * cut + count) * 0.5)
        def row0(k: Nat) -> Real:
            A = a + level(b, b, s * B + k)
            return weight(b, s * B + k) * fast(k, A, 1 / A, -y(s * B + k))
        def row1(k: Nat) -> Real:
            A = a + level(b, b, s * B + k)
            r = 1 / A
            w = a * inverse(s * B + k)
            return flux(s * B + k) * r * (fast(k, A, r, y(s * B + k) + w * full(s * B + k)) +
                (w * middle if B < cut else w * (before + (sum(mass(s * B + l) for l in range(k)) + mass(s * B + k) * 0.5))))
        return sum(row0(k) if b == 0 else row1(k) for k in range(s))
    # The rows of the first blocks are so far below a that their moments suffice, too.
    bottom = min(planned(0, nb), top) if 0 < a else 0
    def corner() -> Real:
        degrees = 2 * planned(1, nb) + 1
        @table(degrees, 3)
        def sums(m: Nat, q: Nat) -> Real:
            return moments(m, q, bottom)
        def masked(m: Nat, q: Nat) -> Real:
            return sum(0 if 2 * planned(2, L) < m else moment(m - 1, q, L) for L in range(bottom))
        @table(degrees)
        def squares(m: Nat) -> Real:
            return sums(m, 2) + (0 if b == 0 else a * (masses(bottom) if m == 0 else y(n) * (masked(m, 1) - y(n) * masked(m, 0)) - masked(m, 2)))
        @table(degrees)
        def crossed(m: Nat) -> Real:
            return (0.25 if b == 0 else -0.25) * sums(m, 1)
        reciprocal = 1 / a
        @table(2 * degrees - 1)
        def powers(m: Nat) -> Real:
            return reciprocal ** (m + 1)
        return sum(binomial(m, k) * powers(m + k) * (squares(m) * sums(k, 0) + crossed(m) * sums(k, 1)) for m in range(degrees) for k in range(degrees))
    return 2 * ((0 if bottom == 0 else corner()) + sum(0 if B < bottom else rows(B) for B in range(top)) +
                (moments(0, 2, top) / lumped_spring(X, i, top) if b == 0 else
                lumped_weight(top) * (moments(0, 2, top) + a * (masses(top) + lumped_weight(top) * y(n) ** 2 * 0.5))))

@table(n, 2, 2)
def strip(i: Nat, b: Nat, X: Nat) -> Real:
    return sum(pair(b, X, i, j) for j in range(i)) + pair(b, X, i, i) / 2 if i < cutoff(b) else 0

# ---- Above the cutoff, each energy is at most a multiple of one quadratic form.
@table(2, 2, n + 1)
def responses(b: Nat, X: Nat, i: Nat) -> Real:
    return sum(response(b, X, i, k) for k in range(n)) + (1 / spring if b == 0 else weight(b, n))

def kappa(b: Nat, t: Nat) -> Real: ...

def rest(b: Nat, X: Nat) -> Nat:
    return modes(b, X) - cutoff(b)

def importance(b: Nat, X: Nat, e: Nat, i: Nat) -> Real:
    return 3 if e == 1 else 2 * responses(b, X, i) if b == 0 else 2 * responses(b, X, i) * floor(b, X, i)

assert all(0 <= kappa(b, 0) and 0 <= kappa(0, 1) and all(i < cutoff(b) or (
    0 < floor(b, X, i) and c * level(b, X, i) <= 2 * floor(b, X, i) and 0 <= importance(b, X, 0, i) and
    2 / floor(b, X, i) <= kappa(b, 0) and (b == 1 or 2 / floor(b, X, i) <= kappa(b, 1) * responses(b, X, i)))
    for X in range(2) for i in range(modes(b, X))) for b in range(2))

# A few steps of Cholesky's method give rows that, with a tiny diagonal, dominate all the rows above the cutoff.
def entries(b: Nat, X: Nat, i: Nat, k: Nat) -> Real:
    return turned(b, i, k // width, k % width) if X == 0 else basis(b, i, k % width) if i < n and k // width == i // width else 0

@table(2, 2, n, n + 1 - min(cutoff(0), cutoff(1)))
def plain(b: Nat, X: Nat, k: Nat, i: Nat) -> Real:
    return entries(b, X, min(cutoff(b) + i, n), k)

@table(2, 2, 2, n, n + 1 - min(cutoff(0), cutoff(1)))
def weighted(b: Nat, X: Nat, e: Nat, k: Nat, i: Nat) -> Real:
    return importance(b, X, e, min(cutoff(b) + i, n)) * plain(b, X, k, i)

def extent(b: Nat, X: Nat, k: Nat) -> Nat: ...
assert all(i < extent(b, X, k) or plain(b, X, k, i) == 0 for b in range(2) for X in range(2) for k in range(n) for i in range(rest(b, X)))

@table(2, 2, 2, n, n)
def tail_triangle(b: Nat, X: Nat, e: Nat, k: Nat, l: Nat) -> Real:
    return 0 if k < l else sum(weighted(b, X, e, k, i) * plain(b, X, l, i) for i in range(min(rest(b, X), min(extent(b, X, k), extent(b, X, l)))))

def tail_matrix(b: Nat, X: Nat, e: Nat, k: Nat, l: Nat) -> Real:
    return tail_triangle(b, X, e, l, k) if k < l else tail_triangle(b, X, e, k, l)

def rank(b: Nat, X: Nat, e: Nat) -> Nat: ...
def pivot(b: Nat, X: Nat, e: Nat, t: Nat) -> Nat: ...
def tiny(b: Nat, X: Nat, e: Nat, k: Nat) -> Nat: ...

@table(2, 2, 2, size(13), n)
def eliminated(b: Nat, X: Nat, e: Nat, t: Nat, k: Nat) -> Real:
    return 0 if rank(b, X, e) <= t else tail_matrix(b, X, e, pivot(b, X, e, t), k) - sum(
        eliminated(b, X, e, u, pivot(b, X, e, t)) * eliminated(b, X, e, u, k) / eliminated(b, X, e, u, pivot(b, X, e, u)) for u in range(t))

@table(2, 2, 2, size(13), n)
def stand_in(b: Nat, X: Nat, e: Nat, t: Nat, k: Nat) -> Real:
    return 0 if rank(b, X, e) <= t else eliminated(b, X, e, t, k) / sqrt(eliminated(b, X, e, t, pivot(b, X, e, t)))

@table(2, 2, 2, n)
def diagonal(b: Nat, X: Nat, e: Nat, k: Nat) -> Real:
    return real(2) ** tiny(b, X, e, k) / real(2) ** 4096

assert all(psd(n, lambda k, l: sum(stand_in(b, X, e, t, k) * stand_in(b, X, e, t, l) for t in range(rank(b, X, e))) +
               (diagonal(b, X, e, k) if k == l else 0) - tail_matrix(b, X, e, k, l)) for b in range(2) for X in range(2) for e in range(2))

@table(2, 2, 2, size(13), vectors)
def spare(b: Nat, X: Nat, e: Nat, t: Nat, v: Nat) -> Real:
    return sum(coefficient(b, v, R, q) * stand_in(b, X, e, t, width * R + q) for R in range(stretches) for q in range(kept(b, R, v))) if t < rank(b, X, e) else 0

def spare_dot(b: Nat, X: Nat, t: Nat, e: Nat, j: Nat, g: Nat) -> Real:
    o = first(b, g)
    return sum(spare(b, X, 0, t, o + m) * (z(b, X, j, o + m) if e == 0 else spare(b, X, 1, j, o + m)) for m in range(members(b, g)))

@table(2, n)
def stiffness(b: Nat, l: Nat) -> Real:
    return weight(b, l) * level(b, b, l)

outer_weight = sum(weight(1, size(10) + l) for l in range(n + 1 - size(10)))

# The form for stand-in t with mode j (e = 0) or with stand-in j (e = 1), or for slice j alone (e = 2).
def form(b: Nat, X: Nat, t: Nat, e: Nat, j: Nat) -> Real:
    @table(size(4))
    def pieces(p: Nat) -> Real:
        return (real(1) if p == j else 0) if e == 2 else spare_dot(b, X, t, e, j, 2 * p) - spare_dot(b, X, t, e, j, 2 * p + 1) if p < size(4) else 0
    @table(n + 1)
    def y(l: Nat) -> Real:
        return sum(mix(b, l, q) * pieces(source(b, l, q)) for q in range(terms(b, l)))
    return (sum(weight(b, l) * (y(l) if b == 0 else y(l) + y(n)) ** 2 for l in range(size(9 + b))) +
            kappa(b, 0) * sum(stiffness(b, l) * y(l) ** 2 for l in range(size(9 + b))) +
            (kappa(0, 1) * sum(weight(b, l) * y(l) for l in range(size(9 + b))) ** 2 if b == 0 else outer_weight * y(n) ** 2))

def spared(b: Nat, X: Nat, e: Nat, v: Nat) -> Real:
    return sum(spare(b, X, e, t, v) ** 2 for t in range(rank(b, X, e)))

def missed(b: Nat, X: Nat, e: Nat, v: Nat) -> Real:
    return sum(diagonal(b, X, e, k) * coefficient(b, v, k // width, k % width) ** 2 for k in range(n))

@table(2, 2, n)
def extra(b: Nat, X: Nat, j: Nat) -> Real:
    return 1 if b == 0 else 1 + kappa(b, 0) / 2 * (c * level(b, X, j))

def leftover(b: Nat, X: Nat, v: Nat) -> Real:
    return spared(b, X, 0, v) * missed(b, X, 1, v) + missed(b, X, 0, v) * (
        sum(extra(b, X, j) * z(b, X, j, v) ** 2 for j in range(cutoff(b))) + (spared(b, X, 1, v) + missed(b, X, 1, v)))

@table(2, 2)
def tail(b: Nat, X: Nat) -> Real:
    return (sum(sum(extra(b, X, j) * form(b, X, t, 0, j) for j in range(cutoff(b))) + sum(form(b, X, t, 1, j) for j in range(rank(b, X, 1))) for t in range(rank(b, X, 0))) +
            sum(2 * real(size(4)) * form(b, 0, 0, 2, p) * sum(real(members(b, 2 * p + g)) * sum(leftover(b, X, first(b, 2 * p + g) + m)
                for m in range(members(b, 2 * p + g))) for g in range(2)) for p in range(size(4))))

def total(b: Nat, X: Nat) -> Real:
    return 2 * sum(strip(i, b, X) for i in range(cutoff(b))) + 2 * tail(b, X)

below = show(sn ** 2 * total(0, 0) + cs ** 2 * total(0, 1))
above = show(cs ** 2 * total(1, 0) + sn ** 2 * total(1, 1))
assert below < 0 and above < 0
```

The certificate's arrays, by value or by size: size = [8, 100, 28676, 6, 436, 17, 4, 50, 16, 520, 520, 512, 492, 26, 347, 230]; kappa = [[3.83963061228536e-46, 2.7718406980169336e-23], [6.396912163256895e-44, 3.577739682911131e-22]]; extent: 2 × 2 × 800; rank = [[[16, 15], [13, 13]], [[26, 12], [23, 12]]]; pivot: 2 × 2 × 2 × 26; tiny: 2 × 2 × 2 × 800; rate: 2 × 801; word: 2 × 5 × 6 × 801; magnitude: 2 × 5 × 801; stored: 2 × 16 × 28676; step: 2 × 3 × 28676; tilt: 2 × 2 × 800; shape: 14 × 2 × 800 × 50; first: 2 × 872; members: 2 × 872; reaching: 2 × 16 × 872; terms: 2 × 801; source: 2 × 801 × 17; factor: 2 × 2 × 801 × 17; choice: 2 × 2 × 3 × 101 × 201 × 201; stream: 3443763; change: 9911504.

The calls to `show` printed:

```text
[-1.634109044698257378908139e-56 +/- 3.13e-59]
[-3.475621718311885984610638e-56 +/- 1.98e-58]
```

## Proof

Comments that start with `-->` or `/->` are Lean's own output: what is new in the first goal and its hypotheses before the next tactic, apart from very long entries. In them, … is a subterm that hasn't changed since that goal or hypothesis was last shown.

```lean
/-! # Integrals over the unit interval, and the functions `cosh (k (1 - x))` -/
noncomputable section
namespace Anyon
open Finset MeasureTheory

/-- The integral over the unit interval. -/
def J (g : ℝ → ℝ) : ℝ := ∫ x in (0:ℝ)..1, g x

@[fun_prop] lemma continuous_J {P : Type} [TopologicalSpace P] {f : P → ℝ → ℝ}
    (hf : Continuous fun p : P × ℝ => f p.1 p.2) : Continuous fun p => J (f p) :=
  intervalIntegral.continuous_parametric_intervalIntegral_of_continuous' hf 0 1

lemma J_add {f g : ℝ → ℝ} (hf : Continuous f) (hg : Continuous g) :
    J (fun x => f x + g x) = J f + J g :=
  intervalIntegral.integral_add (hf.intervalIntegrable _ _) (hg.intervalIntegrable _ _)
lemma J_sub {f g : ℝ → ℝ} (hf : Continuous f) (hg : Continuous g) :
    J (fun x => f x - g x) = J f - J g :=
  intervalIntegral.integral_sub (hf.intervalIntegrable _ _) (hg.intervalIntegrable _ _)
lemma J_sum {s : Finset ℕ} {f : ℕ → ℝ → ℝ} (hf : ∀ i, Continuous (f i)) :
    J (fun x => ∑ i ∈ s, f i x) = ∑ i ∈ s, J (f i) :=
  intervalIntegral.integral_finsetSum fun i _ => (hf i).intervalIntegrable _ _
lemma J_mul (c : ℝ) (f : ℝ → ℝ) : J (fun x => c * f x) = c * J f :=
  intervalIntegral.integral_const_mul _ _
lemma J_mul' (c : ℝ) (f : ℝ → ℝ) : J (fun x => f x * c) = J f * c :=
  intervalIntegral.integral_mul_const _ _
@[simp] lemma J_const (c : ℝ) : J (fun _ => c) = c := by simp [J]
lemma J_mono {f g : ℝ → ℝ} (h : ∀ x ∈ Set.Icc (0:ℝ) 1, f x ≤ g x)
    (hf : Continuous f := by fun_prop) (hg : Continuous g := by fun_prop) : J f ≤ J g :=
  intervalIntegral.integral_mono_on zero_le_one (hf.intervalIntegrable _ _)
    (hg.intervalIntegrable _ _) h
lemma J_nonneg {f : ℝ → ℝ} (h : ∀ x, 0 ≤ f x) : 0 ≤ J f :=
  intervalIntegral.integral_nonneg zero_le_one fun x _ => h x
lemma J_congr {f g : ℝ → ℝ} (h : ∀ x ∈ Set.Ioc (0:ℝ) 1, f x = g x) : J f = J g :=
  intervalIntegral.integral_congr_ae (.of_forall fun x hx => h x (by simpa using hx))
lemma J_eq (f : ℝ → ℝ) : J f = ∫ x in Set.Icc 0 1, f x := by
  rw [J, intervalIntegral.integral_of_le zero_le_one, integral_Icc_eq_integral_Ioc]

lemma integrable_square {f : ℝ × ℝ → ℝ} (hf : Continuous f) : Integrable f
    ((volume.restrict (Set.Icc 0 1)).prod (volume.restrict (Set.Icc 0 1))) := by
  rw [Measure.prod_restrict]
  --> ⊢ Integrable f ((volume.prod volume).restrict (Set.Icc 0 1 ×ˢ Set.Icc 0 1))
  exact hf.continuousOn.integrableOn_compact (isCompact_Icc.prod isCompact_Icc)

lemma J_swap (f : ℝ → ℝ → ℝ) (hf : Continuous fun p : ℝ × ℝ => f p.1 p.2 := by fun_prop) :
    (J fun x => J fun y => f x y) = J fun y => J fun x => f x y := by
  simp only [J_eq]
  exact integral_integral_swap (integrable_square hf)

/-- Uses the linearity of `J`. -/
macro "jlin" loc:(Lean.Parser.Tactic.location)? : tactic =>
  `(tactic| simp (disch := intros; fun_prop) only [J_add, J_sub, J_sum, J_mul, J_const] $[$loc]?)

lemma cont_of_deriv {f f' : ℝ → ℝ} (h : ∀ x, HasDerivAt f (f' x) x) : Continuous f :=
  continuous_iff_continuousAt.2 fun x => (h x).continuousAt

lemma J_parts {f f' g g' : ℝ → ℝ} (hf : ∀ x, HasDerivAt f (f' x) x)
    (hg : ∀ x, HasDerivAt g (g' x) x) (cf : Continuous f') (cg : Continuous g') :
    (J fun x => f x * g' x) = f 1 * g 1 - f 0 * g 0 - J fun x => f' x * g x :=
  intervalIntegral.integral_mul_deriv_eq_deriv_mul (fun x _ => hf x) (fun x _ => hg x)
    (cf.intervalIntegrable _ _) (cg.intervalIntegrable _ _)

/-- The weak form of `∫ g'² ≤ K`. -/
def Ener (g : ℝ → ℝ) (K : ℝ) : Prop :=
  ∀ σ σ' : ℝ → ℝ, (∀ x, HasDerivAt σ (σ' x) x) → Continuous σ' → σ 1 = 0 →
    -2 * g 0 * σ 0 - 2 * (J fun x => g x * σ' x) - (J fun x => σ x ^ 2) ≤ K

lemma wirtinger {R r : ℝ → ℝ} (h : ∀ x, HasDerivAt R (r x) x) (hr : Continuous r)
    (h0 : R 0 = 0) (h1 : R 1 = 0) : 6 * (J fun x => R x ^ 2) ≤ J fun x => r x ^ 2 := by
  have hR := cont_of_deriv h
  --> hR : Continuous R
  have pos : ∀ x ∈ Set.Icc (0:ℝ) 1, 0 < 1 - 3 * (x - 1/2) ^ 2 := fun x hx => by
    --> x : ℝ;  hx : x ∈ Set.Icc 0 1  ⊢ 0 < 1 - 3 * (x - 1 / 2) ^ 2
    nlinarith [hx.1, hx.2]
  have d := fun x (hx : x ∈ Set.Icc (0:ℝ) 1) =>
    ((((hasDerivAt_id' x).sub_const (1/2)).const_mul (-6)).fun_div
      (((((hasDerivAt_id' x).sub_const (1/2)).fun_pow 2).const_mul 3).const_sub 1)
      (pos x hx).ne').fun_mul ((h x).fun_pow 2)
  --> d : ∀ x ∈ Set.Icc 0 1, HasDerivAt (fun i => -6 * (i - 1 / 2) / (1 - 3 * (i - 1 / 2) ^ 2) * R i ^ 2) ((-6 * 1 * (1 - 3 * (x - 1 / 2) ^ 2) - -6 * (x - 1 / 2) * -(3 * (↑2 * (x - 1 / 2) ^ (2 - 1) * 1))) / (1 - 3 * (x - 1 / 2) ^ 2) ^ 2 * R x ^ 2 + -6 * (x - 1 / 2) / (1 - 3 * (x - 1 / 2) ^ 2) * (↑2 * R x ^ (2 - 1) * r x)) x
  have key := intervalIntegral.sub_le_integral_of_hasDeriv_right_of_le
    (φ := fun x => r x ^ 2 - 6 * R x ^ 2) zero_le_one
    (fun x hx => (d x hx).continuousAt.continuousWithinAt)
    (fun x hx => (d x (Set.Ioo_subset_Icc_self hx)).hasDerivWithinAt)
    (Continuous.integrableOn_Icc (by fun_prop)) (fun x hx => by
      --> x : ℝ;  hx : x ∈ Set.Ioo 0 1
      --> ⊢ (-6 * 1 * (1 - 3 * (x - 1 / 2) ^ 2) - -6 * (x - 1 / 2) * -(3 * (↑2 * (x - 1 / 2) ^ (2 - 1) * 1))) / (1 - 3 * (x - 1 / 2) ^ 2) ^ 2 * R x ^ 2 + -6 * (x - 1 / 2) / (1 - 3 * (x - 1 / 2) ^ 2) * (↑2 * R x ^ (2 - 1) * r x) ≤ r x ^ 2 - 6 * R x ^ 2
      have p := pos x (Set.Ioo_subset_Icc_self hx)
      --> p : 0 < 1 - 3 * (x - 1 / 2) ^ 2
      generalize x - 1/2 = y at *
      --> y : ℝ;  p : 0 < 1 - 3 * y ^ 2
      --> ⊢ (-6 * 1 * (1 - 3 * y ^ 2) - -6 * y * -(3 * (↑2 * y ^ (2 - 1) * 1))) / (1 - 3 * y ^ 2) ^ 2 * R x ^ 2 + -6 * y / (1 - 3 * y ^ 2) * (↑2 * R x ^ (2 - 1) * r x) ≤ r x ^ 2 - 6 * R x ^ 2
      have : 0 ≤ (r x + 6 * y / (1 - 3 * y ^ 2) * R x) ^ 2
        + 18 * y ^ 2 / (1 - 3 * y ^ 2) * R x ^ 2 := by positivity
      rw [← sub_nonneg]; convert this using 1
      --> ⊢ r x ^ 2 - 6 * R x ^ 2 - (… + …) = (r x + 6 * y / (1 - 3 * y ^ 2) * R x) ^ 2 + 18 * y ^ 2 / (1 - 3 * y ^ 2) * R x ^ 2
      have := p.ne'
      --> this : 1 - 3 * y ^ 2 ≠ 0
      generalize hq : 1 - 3 * y ^ 2 = q at *
      --> q : ℝ;  hq : 1 - 3 * y ^ 2 = q;  p : 0 < q
      --> this✝ : 0 ≤ (r x + 6 * y / q * R x) ^ 2 + 18 * y ^ 2 / q * R x ^ 2;  this : q ≠ 0
      --> ⊢ r x ^ 2 - 6 * R x ^ 2 - ((-6 * 1 * q - …) / q ^ 2 * R x ^ 2 + -6 * y / q * (↑2 * R x ^ (2 - 1) * r x)) = (r x + 6 * y / q * R x) ^ 2 + 18 * y ^ 2 / q * R x ^ 2
      field_simp; subst hq; norm_num; /-> p : 0 < 1 - 3 * y ^ 2;  this : 1 - 3 * y ^ 2 ≠ 0  ⊢ (r x ^ 2 - 6 * R x ^ 2) * (1 - 3 * y ^ 2) ^ 2 - 6 * (R x ^ 2 * (3 * y ^ 2 - 1 - y * 3 * 2 * y) + -(r x * (1 - 3 * y ^ 2) * y * 2 * R x)) = (r x * (1 - 3 * y ^ 2) + 6 * R x * y) ^ 2 + R x ^ 2 * (1 - 3 * y ^ 2) * y ^ 2 * 18 -/ ring)
  --> key : -6 * (1 - 1 / 2) / (1 - 3 * (1 - 1 / 2) ^ 2) * R 1 ^ 2 - -6 * (0 - 1 / 2) / (1 - 3 * (0 - 1 / 2) ^ 2) * R 0 ^ 2 ≤ ∫ (y : ℝ) in 0..1, r y ^ 2 - 6 * R y ^ 2
  change _ ≤ J _ at key
  --> key : … ≤ J fun x => r x ^ 2 - 6 * R x ^ 2
  jlin at key
  --> key : … ≤ (J fun x => r x ^ 2) - 6 * J fun x => R x ^ 2
  simpa [h0, h1] using key

lemma poincare {r : ℝ → ℝ} {K : ℝ} (hr : Continuous r) (h : Ener r K) :
    5.0625 * ((J fun x => r x ^ 2) - J r ^ 2) ≤ K := by
  have c : Continuous fun x => J r - r x := by fun_prop
  obtain ⟨R, d, h0, h1⟩ : ∃ R : ℝ → ℝ, (∀ x, HasDerivAt R (J r - r x) x) ∧ R 0 = 0 ∧ R 1 = 0 :=
    ⟨_, fun x => (c.integral_hasStrictDerivAt 0 x).hasDerivAt, by simp, by
      --> ⊢ ∫ (x : ℝ) in 0..1, J r - r x = 0
      change J _ = 0; jlin; /-> ⊢ J r - J r = 0 -/ simp⟩
  have w := wirtinger d c h0 h1
  --> w : (6 * J fun x => R x ^ 2) ≤ J fun x => (J r - r x) ^ 2
  have k := h _ _ (fun x => (d x).const_mul 6) (by fun_prop) (by simp [h1])
  --> k : ((-2 * r 0 * (6 * R 0) - 2 * J fun x => r x * (6 * (J r - r x))) - J fun x => (6 * R x) ^ 2) ≤ K
  have p : 0 ≤ J fun x => (J r - r x) ^ 2 := J_nonneg fun _ => sq_nonneg _
  have e1 : ∀ x, r x * (6 * (J r - r x)) = 6 * J r * r x - 6 * r x ^ 2 := fun x => by ring
  have e2 : ∀ x, (J r - r x) ^ 2 = J r ^ 2 - 2 * J r * r x + r x ^ 2 := fun x => by ring
  simp only [e1, e2, mul_pow, h0] at k w p
  --> k : ((-2 * r 0 * (6 * 0) - 2 * J fun x => 6 * J r * r x - 6 * r x ^ 2) - J fun x => 6 ^ 2 * R x ^ 2) ≤ K
  --> w : (6 * J fun x => R x ^ 2) ≤ J fun x => J r ^ 2 - 2 * J r * r x + r x ^ 2
  --> p : 0 ≤ J fun x => J r ^ 2 - 2 * J r * r x + r x ^ 2
  jlin at k w p
  --> k : (-2 * r 0 * (6 * 0) - 2 * (6 * J r * J r - 6 * J fun x => r x ^ 2) - 6 ^ 2 * J fun x => R x ^ 2) ≤ K
  --> w : (6 * J fun x => R x ^ 2) ≤ J r ^ 2 - 2 * J r * J r + J fun x => r x ^ 2
  --> p : 0 ≤ J r ^ 2 - 2 * J r * J r + J fun x => r x ^ 2
  nlinarith

/-- The quadratic form of a matrix. -/
def qf (n : ℕ) (M : ℕ → ℕ → ℝ) (x : ℕ → ℝ) : ℝ := ∑ i ∈ range n, ∑ j ∈ range n, x i * M i j * x j

lemma qf_add (n A B x) : qf n (fun i j => A i j + B i j) x = qf n A x + qf n B x := by
  simp only [qf, mul_add, add_mul, sum_add_distrib]
lemma qf_sub (n A B x) : qf n (fun i j => A i j - B i j) x = qf n A x - qf n B x := by
  simp only [qf, mul_sub, sub_mul, sum_sub_distrib]
lemma qf_diag (n) (d x : ℕ → ℝ) :
    qf n (fun i j => if i = j then d i else 0) x = ∑ i ∈ range n, d i * x i ^ 2 := by
  refine sum_congr rfl fun i hi => ?_
  simp only [mul_ite, ite_mul, mul_zero, zero_mul, sum_ite_eq, hi, if_true]; ring
lemma qf_one (n) (c : ℝ) (b x : ℕ → ℝ) :
    qf n (fun i j => c * b i * b j) x = c * (∑ i ∈ range n, b i * x i) ^ 2 := by
  rw [sq, sum_mul_sum]; simp only [qf, mul_sum]
  --> ⊢ ∑ x_1 ∈ range n, ∑ x_2 ∈ range n, x x_1 * (c * b x_1 * b x_2) * x x_2 = ∑ x_1 ∈ range n, ∑ i ∈ range n, c * (b x_1 * x x_1 * (b i * x i))
  exact sum_congr rfl fun _ _ => sum_congr rfl fun _ _ => by ring
lemma qf_sum (n m) (A : ℕ → ℕ → ℕ → ℝ) (x) :
    qf n (fun i j => ∑ a ∈ range m, A a i j) x = ∑ a ∈ range m, qf n (A a) x := by
  simp only [qf, mul_sum, sum_mul]
  rw [sum_comm (s := range m)]; exact sum_congr rfl fun _ _ => sum_comm
lemma qf_squares (n m) (c : ℕ → ℝ) (U : ℕ → ℕ → ℝ) (x) :
    qf n (fun i j => ∑ a ∈ range m, c a * U a i * U a j) x =
      ∑ a ∈ range m, c a * (∑ i ∈ range n, U a i * x i) ^ 2 := by
  simp only [qf_sum, qf_one]
lemma qf_comp (n m) (T G : ℕ → ℕ → ℝ) (x) :
    qf n (fun i j => ∑ a ∈ range m, T i a * ∑ b ∈ range m, G a b * T j b) x =
      qf m G fun a => ∑ i ∈ range n, x i * T i a := by
  simp only [mul_sum, qf_sum]
  --> ⊢ ∑ x_1 ∈ range m, ∑ a ∈ range m, qf n (fun i j => T i x_1 * (G x_1 a * T j a)) x = …
  refine sum_congr rfl fun a _ => sum_congr rfl fun b _ => ?_
  --> a : ℕ;  x✝¹ : a ∈ range m;  b : ℕ;  x✝ : b ∈ range m
  --> ⊢ qf n (fun i j => T i a * (G a b * T j b)) x = (fun a => ∑ i ∈ range n, x i * T i a) a * G a b * (fun a => ∑ i ∈ range n, x i * T i a) b
  rw [sum_mul, sum_mul_sum]
  --> ⊢ … = ∑ i ∈ range n, ∑ j ∈ range n, x i * T i a * G a b * (x j * T j b)
  exact sum_congr rfl fun _ _ => sum_congr rfl fun _ _ => by ring
lemma qf_congr {n A B} (x) (h : ∀ i < n, ∀ j < n, A i j = B i j) : qf n A x = qf n B x :=
  sum_congr rfl fun i hi => sum_congr rfl fun j hj => by
    rw [h i (mem_range.1 hi) j (mem_range.1 hj)]

lemma sum_assoc (s t : Finset ℕ) (x u : ℕ → ℝ) (T : ℕ → ℕ → ℝ) :
    ∑ i ∈ s, x i * ∑ a ∈ t, T i a * u a = ∑ a ∈ t, (∑ i ∈ s, x i * T i a) * u a := by
  simp only [mul_sum, sum_mul, mul_assoc]; /-> ⊢ ∑ x_1 ∈ s, ∑ i ∈ t, x x_1 * (T x_1 i * u i) = ∑ x_1 ∈ t, ∑ x_2 ∈ s, x x_2 * (T x_2 x_1 * u x_1) -/ exact sum_comm

lemma J_comb {g : ℝ → ℝ} {u : ℕ → ℝ → ℝ} (hg : Continuous g) (hu : ∀ a, Continuous (u a))
    (s : Finset ℕ) (c : ℕ → ℝ) :
    (J fun x => g x * ∑ a ∈ s, c a * u a x) = ∑ a ∈ s, c a * J fun x => g x * u a x := by
  simp only [mul_sum, mul_left_comm (g _)]; /-> ⊢ (J fun x => ∑ x_1 ∈ s, c x_1 * (g x * u x_1 x)) = ∑ a ∈ s, c a * J fun x => g x * u a x -/ jlin

lemma J_square {u : ℕ → ℝ → ℝ} (hu : ∀ a, Continuous (u a)) (n : ℕ) (c : ℕ → ℝ) :
    (J fun x => (∑ a ∈ range n, c a * u a x) ^ 2) =
      qf n (fun a b => J fun x => u a x * u b x) c := by
  simp only [sq, sum_mul_sum, mul_mul_mul_comm (c _) (u _ _)]; jlin
  --> ⊢ (∑ x ∈ range n, ∑ x_1 ∈ range n, c x * c x_1 * J fun x_2 => u x x_2 * u x_1 x_2) = …
  exact sum_congr rfl fun _ _ => sum_congr rfl fun _ _ => by ring

/-- `u'' = z u`, with a free end at 1, the value 1 at 0, and the slope `-d` there. -/
structure Mode (u u' : ℝ → ℝ) (z d : ℝ) : Prop where
  d1 : ∀ x, HasDerivAt u (u' x) x
  d2 : ∀ x, HasDerivAt u' (z * u x) x
  v0 : u 0 = 1
  s0 : u' 0 = -d
  s1 : u' 1 = 0
  smooth : ContDiff ℝ (⊤ : ℕ∞) u
  refl : ∀ x, u (2 - x) = u x
  const : z = 0 → ∀ x, u x = 1

lemma mode_cosh (k : ℝ) : ∃ u u', Mode u u' (k ^ 2)
    (k * (1 - Real.exp (-k) ^ 2) / (1 + Real.exp (-k) ^ 2)) := by
  have c := (Real.cosh_pos k).ne'
  --> c : Real.cosh k ≠ 0
  have l := fun x => ((hasDerivAt_id' x).const_sub 1).const_mul k
  --> l : ∀ (x : ℝ), HasDerivAt (fun y => k * (1 - y)) (k * -1) x
  refine ⟨fun x => Real.cosh (k * (1 - x)) / Real.cosh k,
    fun x => -k * Real.sinh (k * (1 - x)) / Real.cosh k, fun x => ?_, fun x => ?_, by simp [c], ?_,
    by simp, by fun_prop, fun x => ?_, fun h x => by simp_all⟩
  --> x : ℝ
  --> ⊢ HasDerivAt (fun x => Real.cosh (k * (1 - x)) / Real.cosh k) (-k * Real.sinh (k * (1 - x)) / Real.cosh k) x
  · exact ((l x).cosh.div_const _).congr_deriv (by ring)
  --> x : ℝ
  --> ⊢ HasDerivAt (fun x => -k * Real.sinh (k * (1 - x)) / Real.cosh k) (k ^ 2 * (Real.cosh (k * (1 - x)) / Real.cosh k)) x
  · exact (((l x).sinh.const_mul _).div_const _).congr_deriv (by ring)
  --> ⊢ -k * Real.sinh (k * (1 - 0)) / Real.cosh k = -(k * (1 - Real.exp (-k) ^ 2) / (1 + Real.exp (-k) ^ 2))
  · simp only [sub_zero, mul_one, Real.sinh_eq, Real.cosh_eq, Real.exp_neg]; /-> ⊢ -k * ((Real.exp k - (Real.exp k)⁻¹) / 2) / ((Real.exp k + (Real.exp k)⁻¹) / 2) = -(k * (1 - (Real.exp k)⁻¹ ^ 2) / (1 + (Real.exp k)⁻¹ ^ 2)) -/ field_simp
  --> x : ℝ  ⊢ Real.cosh (k * (1 - (2 - x))) / Real.cosh k = Real.cosh (k * (1 - x)) / Real.cosh k
  · rw [← Real.cosh_neg]; congr 2; /-> ⊢ -(k * (1 - (2 - x))) = k * (1 - x) -/ ring

lemma mode_cos (k : ℝ) (hk : k ≠ 0) (c : Real.cos k ≠ 0) : ∃ u u', Mode u u' (-k ^ 2)
    (-k * Real.sin k / Real.cos k) := by
  have l := fun x => ((hasDerivAt_id' x).const_sub 1).const_mul k
  --> l : ∀ (x : ℝ), HasDerivAt (fun y => k * (1 - y)) (k * -1) x
  refine ⟨fun x => Real.cos (k * (1 - x)) / Real.cos k,
    fun x => k * Real.sin (k * (1 - x)) / Real.cos k, fun x => ?_, fun x => ?_, by simp [c], ?_,
    by simp, by fun_prop, fun x => ?_, fun h x => by simp_all⟩
  --> x : ℝ
  --> ⊢ HasDerivAt (fun x => Real.cos (k * (1 - x)) / Real.cos k) (k * Real.sin (k * (1 - x)) / Real.cos k) x
  · exact ((l x).cos.div_const _).congr_deriv (by ring)
  --> x : ℝ
  --> ⊢ HasDerivAt (fun x => k * Real.sin (k * (1 - x)) / Real.cos k) (-k ^ 2 * (Real.cos (k * (1 - x)) / Real.cos k)) x
  · exact (((l x).sin.const_mul _).div_const _).congr_deriv (by ring)
  --> ⊢ k * Real.sin (k * (1 - 0)) / Real.cos k = -(-k * Real.sin k / Real.cos k)
  · simp [neg_div]
  --> x : ℝ  ⊢ Real.cos (k * (1 - (2 - x))) / Real.cos k = Real.cos (k * (1 - x)) / Real.cos k
  · rw [← Real.cos_neg]; congr 2; ring

lemma Mode.green {u u' v v' z d y c} (hu : Mode u u' z d) (hv : Mode v v' y c) :
    (J fun x => u' x * v' x) = c - y * J fun x => u x * v x := by
  have := hv.smooth.continuous
  --> this : Continuous v
  have h := J_parts hu.d1 hv.d2 (cont_of_deriv hu.d2) (by fun_prop)
  --> h : (J fun x => u x * (y * v x)) = u 1 * v' 1 - u 0 * v' 0 - J fun x => u' x * v' x
  simp only [mul_left_comm (u _), J_mul, hv.s1, hu.v0, hv.s0] at h
  --> h : (y * J fun x => u x * v x) = u 1 * 0 - 1 * -c - J fun x => u' x * v' x
  linarith

lemma Mode.norm {u u' z d} (hu : Mode u u' z d) :
    2 * z * (J fun x => u x * u x) = d + z - d ^ 2 := by
  have := hu.smooth.continuous
  --> this : Continuous u
  have := cont_of_deriv hu.d2
  --> this : Continuous u'
  have D : ∀ x, HasDerivAt (fun x => u' x * u' x - z * (u x * u x)) 0 x := fun x =>
    (((hu.d2 x).fun_mul (hu.d2 x)).fun_sub (((hu.d1 x).fun_mul (hu.d1 x)).const_mul z)).congr_deriv
      (by ring)
  have h := J_congr fun x _ => is_const_of_deriv_eq_zero (fun x => (D x).differentiableAt)
    (fun x => (D x).deriv) x 0
  --> h : (J fun x => u' x * u' x - z * (u x * u x)) = J fun x => u' 0 * u' 0 - z * (u 0 * u 0)
  jlin at h
  --> h : ((J fun x => u' x * u' x) - z * J fun x => u x * u x) = u' 0 * u' 0 - z * (u 0 * u 0)
  rw [hu.green hu, hu.v0, hu.s0] at h
  --> h : ((d - z * J fun x => u x * u x) - z * J fun x => u x * u x) = -d * -d - z * (1 * 1)
  linarith

/-- `n` modes with the Gram matrix `G`, of which the first is constant. -/
structure Modes (n : ℕ) (u u' : ℕ → ℝ → ℝ) (z d : ℕ → ℝ) (G : ℕ → ℕ → ℝ) : Prop where
  mode : ∀ a, Mode (u a) (u' a) (z a) (d a)
  one : ∀ x, u 0 x = 1
  gram : ∀ a < n, ∀ b < n, (J fun x => u a x * u b x) = G a b

lemma exists_modes {n : ℕ} {z d : ℕ → ℝ} {G : ℕ → ℕ → ℝ} (h : ∀ a, ∃ u u', Mode u u' (z a) (d a))
    (h0 : z 0 = 0) (hz : ∀ a < n, ∀ b < n, a = b ∨ z a ≠ z b)
    (hG : ∀ a b, G a b = if a = b then if a = 0 then 1 else (d a + z a - d a ^ 2) / (2 * z a)
      else (d a - d b) / (z a - z b)) : ∃ u u', Modes n u u' z d G := by
  choose u u' h using h
  --> u u' : ℕ → ℝ → ℝ;  h : ∀ (a : ℕ), Mode (u a) (u' a) (z a) (d a)
  refine ⟨u, u', h, (h 0).const h0, fun a ha b hb => ?_⟩
  --> a : ℕ;  ha : a < n;  b : ℕ;  hb : b < n  ⊢ (J fun x => u a x * u b x) = G a b
  rw [hG]; split_ifs with e e0
  --> e : a = b;  e0 : a = 0  ⊢ (J fun x => u a x * u b x) = 1
  · subst e e0; /-> ha hb : 0 < n  ⊢ (J fun x => u 0 x * u 0 x) = 1 -/ simp [(h 0).const h0]
  --> e : a = b;  e0 : ¬a = 0  ⊢ (J fun x => u a x * u b x) = (d a + z a - d a ^ 2) / (2 * z a)
  · subst e
    --> hb : a < n  ⊢ (J fun x => u a x * u a x) = (d a + z a - d a ^ 2) / (2 * z a)
    have := h0 ▸ (hz a ha 0 (by omega)).resolve_left e0
    --> this : z a ≠ 0
    rw [← (h a).norm]; /-> ⊢ (J fun x => u a x * u a x) = (2 * z a * J fun x => u a x * u a x) / (2 * z a) -/ field_simp
  --> e : ¬a = b  ⊢ (J fun x => u a x * u b x) = (d a - d b) / (z a - z b)
  · rw [eq_div_iff (sub_ne_zero.2 ((hz a ha b hb).resolve_left e))]
    --> ⊢ (J fun x => u a x * u b x) * (z a - z b) = d a - d b
    have h1 := (h a).green (h b)
    --> h1 : (J fun x => u' a x * u' b x) = d b - z b * J fun x => u a x * u b x
    have h2 := (h b).green (h a)
    --> h2 : (J fun x => u' b x * u' a x) = d a - z a * J fun x => u b x * u a x
    simp only [mul_comm (u b _), mul_comm (u' b _)] at h2
    --> h2 : (J fun x => u' a x * u' b x) = d a - z a * J fun x => u a x * u b x
    linarith

namespace Modes
variable {n : ℕ} {u u' : ℕ → ℝ → ℝ} {z d : ℕ → ℝ} {G : ℕ → ℕ → ℝ} (M : Modes n u u' z d G)
include M

lemma cont (a) : Continuous (u a) := (M.mode a).smooth.continuous
lemma cont' (a) : Continuous (u' a) := cont_of_deriv (M.mode a).d2

lemma mass {m} (h : m ≤ n) (c : ℕ → ℝ) :
    (J fun x => (∑ a ∈ range m, c a * u a x) ^ 2) = qf m G c := by
  rw [J_square M.cont]; /-> ⊢ qf m (fun a b => J fun x => u a x * u b x) c = qf m G c -/ exact qf_congr _ fun a ha b hb => M.gram a (by omega) b (by omega)

lemma stiff (c : ℕ → ℝ) : (J fun x => (∑ a ∈ range n, c a * u' a x) ^ 2) =
    qf n (fun a b => d b - z b * G a b) c := by
  rw [J_square M.cont']
  --> ⊢ qf n (fun a b => J fun x => u' a x * u' b x) c = qf n (fun a b => d b - z b * G a b) c
  exact qf_congr _ fun a ha b hb => by rw [(M.mode a).green (M.mode b), M.gram a ha b hb]

/-- Poincaré's inequality for the difference of `g` and a combination of modes. -/
lemma below (hn : 0 < n) {g K} (hg : Continuous g) (hK : Ener g K) (c : ℕ → ℝ) :
    2 * ∑ a ∈ range n, c a * (d a * g 0 - (z a + 5.0625) * J fun x => g x * u a x)
      - qf n (fun a b => d b - z b * G a b - 5.0625 * G a b) c
      - 5.0625 * (J g - ∑ a ∈ range n, c a * G 0 a) ^ 2 ≤ K - 5.0625 * J fun x => g x ^ 2 := by
  have c0 := M.cont
  --> c0 : ∀ (a : ℕ), Continuous (u a)
  have c1 := M.cont'
  --> c1 : ∀ (a : ℕ), Continuous (u' a)
  have m := M.mass le_rfl c
  --> m : (J fun x => (∑ a ∈ range n, c a * u a x) ^ 2) = qf n G c
  have s := M.stiff c
  --> s : (J fun x => (∑ a ∈ range n, c a * u' a x) ^ 2) = qf n (fun a b => d b - z b * G a b) c
  have g0 := J_comb hg c0 (range n) c
  --> g0 : (J fun x => g x * ∑ a ∈ range n, c a * u a x) = ∑ a ∈ range n, c a * J fun x => g x * u a x
  have g2 := J_comb hg c0 (range n) fun a => c a * z a
  --> g2 : (J fun x => g x * ∑ a ∈ range n, c a * z a * u a x) = ∑ a ∈ range n, c a * z a * J fun x => g x * u a x
  obtain ⟨h, hh⟩ : ∃ h : ℝ → ℝ, ∀ x, ∑ a ∈ range n, c a * u a x = h x := ⟨_, fun _ => rfl⟩
  obtain ⟨h', hh'⟩ : ∃ h : ℝ → ℝ, ∀ x, ∑ a ∈ range n, c a * u' a x = h x := ⟨_, fun _ => rfl⟩
  obtain ⟨p, hp⟩ : ∃ h : ℝ → ℝ, ∀ x, ∑ a ∈ range n, c a * z a * u a x = h x := ⟨_, fun _ => rfl⟩
  have d1 : ∀ x, HasDerivAt h (h' x) x := fun x => by
    --> x : ℝ  ⊢ HasDerivAt h (h' x) x
    rw [← funext hh, ← hh']; /-> ⊢ HasDerivAt (fun x => ∑ a ∈ range n, c a * u a x) (∑ a ∈ range n, c a * u' a x) x -/ exact .fun_sum fun a _ => ((M.mode a).d1 x).const_mul _
  have d2 : ∀ x, HasDerivAt h' (p x) x := fun x => by
    --> x : ℝ  ⊢ HasDerivAt h' (p x) x
    rw [← funext hh', ← hp]; simp only [mul_assoc]
    --> ⊢ HasDerivAt (fun x => ∑ a ∈ range n, c a * u' a x) (∑ x_1 ∈ range n, c x_1 * (z x_1 * u x_1 x)) x
    exact .fun_sum fun a _ => ((M.mode a).d2 x).const_mul _
  have cp : Continuous p := by rw [← funext hp]; /-> ⊢ Continuous fun x => ∑ a ∈ range n, c a * z a * u a x -/ fun_prop
  have ch := cont_of_deriv d1
  --> ch : Continuous h
  have ch' := cont_of_deriv d2
  --> ch' : Continuous h'
  have e1 : h' 1 = 0 := by simp [← hh', fun a => (M.mode a).s1]
  have mean : J h = ∑ a ∈ range n, c a * G 0 a := by
    rw [← funext hh]; jlin
    --> ⊢ ∑ x ∈ range n, c x * J (u x) = ∑ a ∈ range n, c a * G 0 a
    exact sum_congr rfl fun a ha => by simp [← M.gram 0 hn a (mem_range.1 ha), M.one]
  simp only [hh, hh', hp] at m s g0 g2
  --> m : (J fun x => h x ^ 2) = qf n G c
  --> s : (J fun x => h' x ^ 2) = qf n (fun a b => d b - z b * G a b) c
  --> g0 : (J fun x => g x * h x) = ∑ a ∈ range n, c a * J fun x => g x * u a x
  --> g2 : (J fun x => g x * p x) = ∑ a ∈ range n, c a * z a * J fun x => g x * u a x
  have P := poincare (r := fun x => g x - h x)
    (K := K + 2 * g 0 * h' 0 + 2 * (J fun x => g x * p x) + J fun x => h' x ^ 2) (by fun_prop)
    fun σ σ' dσ cσ' σ1 => by
      --> σ σ' : ℝ → ℝ;  dσ : ∀ (x : ℝ), HasDerivAt σ (σ' x) x;  cσ' : Continuous σ';  σ1 : σ 1 = 0
      --> ⊢ ((-2 * (fun x => g x - h x) 0 * σ 0 - 2 * J fun x => (fun x => g x - h x) x * σ' x) - J fun x => σ x ^ 2) ≤ (K + 2 * g 0 * h' 0 + 2 * J fun x => g x * p x) + J fun x => h' x ^ 2
      have cσ := cont_of_deriv dσ
      --> cσ : Continuous σ
      have k := hK _ _ (fun x => (d2 x).fun_add (dσ x)) (by fun_prop) (by simp [σ1, e1])
      --> k : ((-2 * g 0 * (h' 0 + σ 0) - 2 * J fun x => g x * (p x + σ' x)) - J fun x => (h' x + σ x) ^ 2) ≤ K
      have i := J_parts d1 dσ ch' cσ'
      --> i : (J fun x => h x * σ' x) = h 1 * σ 1 - h 0 * σ 0 - J fun x => h' x * σ x
      simp only [mul_add, add_sq, mul_assoc, sub_mul] at k ⊢
      --> k : ((-2 * (g 0 * h' 0) + -2 * (g 0 * σ 0) - 2 * J fun x => g x * p x + g x * σ' x) - J fun x => h' x ^ 2 + 2 * (h' x * σ x) + σ x ^ 2) ≤ K
      --> ⊢ ((-2 * (g 0 * σ 0 - h 0 * σ 0) - 2 * J fun x => g x * σ' x - h x * σ' x) - J fun x => σ x ^ 2) ≤ (K + 2 * (g 0 * h' 0) + 2 * J fun x => g x * p x) + J fun x => h' x ^ 2
      jlin at k ⊢
      --> k : … - 2 * ((J fun x => g x * p x) + J fun x => g x * σ' x) - (((J fun x => h' x ^ 2) + 2 * J fun x => h' x * σ x) + J fun x => σ x ^ 2) ≤ K
      --> ⊢ (-2 * (g 0 * σ 0 - h 0 * σ 0) - 2 * ((J fun x => g x * σ' x) - J fun x => h x * σ' x) - J fun x => σ x ^ 2) ≤ …
      rw [σ1] at i
      --> i : (J fun x => h x * σ' x) = h 1 * 0 - h 0 * σ 0 - J fun x => h' x * σ x
      linarith
  --> P : 5.0625 * ((J fun x => (g x - h x) ^ 2) - (J fun x => g x - h x) ^ 2) ≤ (K + 2 * g 0 * h' 0 + 2 * J fun x => g x * p x) + J fun x => h' x ^ 2
  simp only [sub_sq (g _), mul_assoc] at P
  --> P : 5.0625 * ((J fun x => g x ^ 2 - 2 * (g x * h x) + h x ^ 2) - (J fun x => g x - h x) ^ 2) ≤ (K + 2 * (g 0 * h' 0) + 2 * J fun x => g x * p x) + J fun x => h' x ^ 2
  jlin at P
  --> P : 5.0625 * ((((J fun x => g x ^ 2) - 2 * J fun x => g x * h x) + J fun x => h x ^ 2) - (J g - J h) ^ 2) ≤ …
  have A : ∑ a ∈ range n, c a * (d a * g 0 - (z a + 5.0625) * J fun x => g x * u a x) =
      -g 0 * h' 0 - (J fun x => g x * p x) - 5.0625 * J fun x => g x * h x := by
    rw [g0, g2, ← hh']; simp only [mul_sum, ← sum_sub_distrib]
    --> ⊢ … = ∑ x ∈ range n, ((-g 0 * (c x * u' x 0) - c x * z x * J fun x_1 => g x_1 * u x x_1) - 5.0625 * (c x * J fun x_1 => g x_1 * u x x_1))
    exact sum_congr rfl fun a _ => by rw [(M.mode a).s0]; /-> a : ℕ;  x✝ : a ∈ range n  ⊢ … = (-g 0 * (c a * -d a) - c a * z a * J fun x => g x * u a x) - 5.0625 * (c a * J fun x => g x * u a x) -/ ring
  have B : qf n (fun a b => 5.0625 * G a b) c = 5.0625 * qf n G c := by
    simp only [qf, mul_sum]; /-> ⊢ ∑ x ∈ range n, ∑ x_1 ∈ range n, c x * (5.0625 * G x x_1) * c x_1 = ∑ x ∈ range n, ∑ i ∈ range n, 5.0625 * (c x * G x i * c i) -/ exact sum_congr rfl fun _ _ => sum_congr rfl fun _ _ => by ring
  rw [A, qf_sub, B, ← m, ← s, ← mean]
  --> ⊢ 2 * ((-g 0 * h' 0 - J fun x => g x * p x) - 5.0625 * J fun x => g x * h x) - ((J fun x => h' x ^ 2) - 5.0625 * J fun x => h x ^ 2) - 5.0625 * (J g - J h) ^ 2 ≤ K - 5.0625 * J fun x => g x ^ 2
  linarith

end Modes

/-- The integral over the triangle `0 ≤ u ≤ s ≤ 1`. -/
def Tri (G : ℝ → ℝ → ℝ) : ℝ := J fun s => ∫ u in (0:ℝ)..s, G u s

lemma continuous_tail {G : ℝ → ℝ → ℝ} (hG : Continuous fun p : ℝ × ℝ => G p.1 p.2) :
    Continuous fun y => ∫ x in y..(1:ℝ), G y x := by
  simp only [intervalIntegral.integral_symm (1:ℝ)]
  --> ⊢ Continuous fun y => -∫ (x : ℝ) in 1..y, G y x
  exact (intervalIntegral.continuous_parametric_intervalIntegral_of_continuous hG continuous_id).neg

lemma tri_swap {G : ℝ → ℝ → ℝ} (hG : Continuous fun p : ℝ × ℝ => G p.1 p.2) :
    (J fun y => ∫ x in y..(1:ℝ), G y x) = Tri G := by
  have h := integral_integral_swap (f := fun u s => if u ≤ s then G u s else 0)
    ((integrable_square hG).indicator (measurableSet_le measurable_fst measurable_snd))
  --> h : ∫ (x : ℝ) in Set.Icc 0 1, ∫ (y : ℝ) in Set.Icc 0 1, if x ≤ y then G x y else 0 ∂volume ∂volume = ∫ (y : ℝ) in Set.Icc 0 1, ∫ (x : ℝ) in Set.Icc 0 1, if x ≤ y then G x y else 0 ∂volume ∂volume
  rw [Tri, J_eq, J_eq]
  --> ⊢ ∫ (x : ℝ) in Set.Icc 0 1, ∫ (x_1 : ℝ) in x..1, G x x_1 = ∫ (x : ℝ) in Set.Icc 0 1, ∫ (u : ℝ) in 0..x, G u x
  convert h using 1 <;> refine setIntegral_congr_fun measurableSet_Icc fun y hy => ?_
  --> y : ℝ;  hy : y ∈ Set.Icc 0 1
  --> ⊢ ∫ (x : ℝ) in y..1, G y x = ∫ (y_1 : ℝ) in Set.Icc 0 1, if y ≤ y_1 then G y y_1 else 0 ∂volume
  · have := setIntegral_indicator (μ := volume) (s := Set.Icc 0 1) (f := G y)
      (measurableSet_Ici (a := y))
    --> this : ∫ (x : ℝ) in Set.Icc 0 1, (Set.Ici y).indicator (G y) x = ∫ (x : ℝ) in Set.Icc 0 1 ∩ Set.Ici y, G y x
    simp only [Set.indicator_apply, Set.mem_Ici] at this
    --> this : (∫ (x : ℝ) in Set.Icc 0 1, if y ≤ x then G y x else 0) = ∫ (x : ℝ) in Set.Icc 0 1 ∩ Set.Ici y, G y x
    rw [this, intervalIntegral.integral_of_le hy.2, ← integral_Icc_eq_integral_Ioc]
    --> ⊢ ∫ (t : ℝ) in Set.Icc y 1, G y t ∂volume = ∫ (x : ℝ) in Set.Icc 0 1 ∩ Set.Ici y, G y x
    congr 2; ext x; simp only [Set.mem_inter_iff, Set.mem_Icc, Set.mem_Ici] at *; /-> x : ℝ;  hy : 0 ≤ y ∧ y ≤ 1  ⊢ y ≤ x ∧ x ≤ 1 ↔ (0 ≤ x ∧ x ≤ 1) ∧ y ≤ x -/ grind
  --> y : ℝ;  hy : y ∈ Set.Icc 0 1
  --> ⊢ ∫ (u : ℝ) in 0..y, G u y = ∫ (x : ℝ) in Set.Icc 0 1, if x ≤ y then G x y else 0 ∂volume
  · have := setIntegral_indicator (μ := volume) (s := Set.Icc 0 1) (f := (G · y))
      (measurableSet_Iic (a := y))
    --> this : ∫ (x : ℝ) in Set.Icc 0 1, (Set.Iic y).indicator (fun x => G x y) x = ∫ (x : ℝ) in Set.Icc 0 1 ∩ Set.Iic y, G x y
    simp only [Set.indicator_apply, Set.mem_Iic] at this
    --> this : (∫ (x : ℝ) in Set.Icc 0 1, if x ≤ y then G x y else 0) = ∫ (x : ℝ) in Set.Icc 0 1 ∩ Set.Iic y, G x y
    rw [this, intervalIntegral.integral_of_le hy.1, ← integral_Icc_eq_integral_Ioc]
    --> ⊢ ∫ (t : ℝ) in Set.Icc 0 y, G t y ∂volume = ∫ (x : ℝ) in Set.Icc 0 1 ∩ Set.Iic y, G x y
    congr 2; ext x; simp only [Set.mem_inter_iff, Set.mem_Icc, Set.mem_Iic] at *; /-> x : ℝ;  hy : 0 ≤ y ∧ y ≤ 1  ⊢ 0 ≤ x ∧ x ≤ y ↔ (0 ≤ x ∧ x ≤ 1) ∧ x ≤ y -/ grind

lemma J_fold {G : ℝ → ℝ → ℝ → ℝ} (hG : Continuous fun p : ℝ × ℝ × ℝ => G p.1 p.2.1 p.2.2) {y : ℝ}
    (hy : y ∈ Set.Icc (0:ℝ) 1) : (J fun x => G x (min x y) (max x y)) =
      (∫ x in (0:ℝ)..y, G x x y) + ∫ x in y..(1:ℝ), G x y x := by
  have c : Continuous fun x => G x (min x y) (max x y) :=
    hG.comp (f := fun x => (x, min x y, max x y)) (by fun_prop)
  rw [J, ← intervalIntegral.integral_add_adjacent_intervals (c.intervalIntegrable 0 y)
    (c.intervalIntegrable y 1)]
  --> ⊢ (∫ (x : ℝ) in 0..y, G x (min x y) (max x y)) + ∫ (x : ℝ) in y..1, G x (min x y) (max x y) = …
  congr 1 <;> refine intervalIntegral.integral_congr fun x hx => ?_
  --> x : ℝ;  hx : x ∈ Set.uIcc 0 y  ⊢ G x (min x y) (max x y) = G x x y
  · rw [Set.uIcc_of_le hy.1] at hx; /-> hx : x ∈ Set.Icc 0 y -/ simp [hx.2]
  --> x : ℝ;  hx : x ∈ Set.uIcc y 1  ⊢ G x (min x y) (max x y) = G x y x
  · rw [Set.uIcc_of_le hy.2] at hx; /-> hx : x ∈ Set.Icc y 1 -/ simp [hx.1]

lemma JJ_fold {G : ℝ → ℝ → ℝ} (hG : Continuous fun p : ℝ × ℝ => G p.1 p.2) :
    (J fun y => J fun x => G (min x y) (max x y)) = 2 * Tri G := by
  rw [J_congr fun y hy => J_fold (G := fun _ => G) (by fun_prop) (Set.Ioc_subset_Icc_self hy),
    J_add (by fun_prop) (continuous_tail hG), tri_swap hG, two_mul, Tri]

/-- The coordinates are the difference and the sum of the positions, along the box and across it. -/
abbrev X4 := (ℝ × ℝ) × ℝ × ℝ

def J4 (G : X4 → ℝ) : ℝ := J fun t => J fun v => J fun s => J fun u => G ((u, s), v, t)

def fold (p : X4) : X4 :=
  ((min p.1.1 p.1.2, max p.1.1 p.1.2), min p.2.1 p.2.2, max p.2.1 p.2.2)

@[fun_prop] lemma continuous_fold : Continuous fold := by unfold fold; /-> ⊢ Continuous fun p => ((min p.1.1 p.1.2, max p.1.1 p.1.2), min p.2.1 p.2.2, max p.2.1 p.2.2) -/ fun_prop

section
variable {V : Type} [NormedAddCommGroup V] [NormedSpace ℝ V]

def D1 (F : X4 → V) (p : X4) : V := deriv (fun x => F ((x, p.1.2), p.2)) p.1.1
def D2 (F : X4 → V) (p : X4) : V := deriv (fun x => F ((p.1.1, x), p.2)) p.1.2
def D3 (F : X4 → V) (p : X4) : V := deriv (fun x => F (p.1, x, p.2.2)) p.2.1
def D4 (F : X4 → V) (p : X4) : V := deriv (fun x => F (p.1, p.2.1, x)) p.2.2

lemma continuous_partial {G : X4 → ℝ → V} {c : X4 → ℝ} (hG : ContDiff ℝ 1 fun p : X4 × ℝ => G p.1 p.2)
    (hc : Continuous c) : Continuous fun p => deriv (G p) (c p) :=
  (Continuous.fderiv hG hc le_rfl).clm_apply continuous_const

lemma continuous_D {F : X4 → V} (h : ContDiff ℝ 1 F) :
    Continuous (D1 F) ∧ Continuous (D2 F) ∧ Continuous (D3 F) ∧ Continuous (D4 F) := by
  refine ⟨?_, ?_, ?_, ?_⟩ <;> exact continuous_partial (by fun_prop) (by fun_prop)

lemma hasDeriv_D {F : X4 → V} {u s v t : ℝ} (h : DifferentiableAt ℝ F ((u, s), v, t)) :
    HasDerivAt (fun x => F ((x, s), v, t)) (D1 F ((u, s), v, t)) u ∧
    HasDerivAt (fun x => F ((u, x), v, t)) (D2 F ((u, s), v, t)) s ∧
    HasDerivAt (fun x => F ((u, s), x, t)) (D3 F ((u, s), v, t)) v ∧
    HasDerivAt (fun x => F ((u, s), v, x)) (D4 F ((u, s), v, t)) t := by
  refine ⟨?_, ?_, ?_, ?_⟩ <;> exact DifferentiableAt.hasDerivAt (by fun_prop)
end

/-- The density of the free energy form, less `E` times the norm. -/
def dens (c E : ℝ) (F : X4 → ℝ) (p : X4) : ℝ :=
  c * (D1 F p ^ 2 + D2 F p ^ 2) + (D3 F p ^ 2 + D4 F p ^ 2) - E * F p ^ 2

lemma continuous_dens (c E : ℝ) {F : X4 → ℝ} (h : ContDiff ℝ 1 F) : Continuous (dens c E F) := by
  obtain ⟨_, _, _, _⟩ := continuous_D h
  --> left✝² : Continuous (D1 F);  left✝¹ : Continuous (D2 F);  left✝ : Continuous (D3 F)
  --> right✝ : Continuous (D4 F)
  have := h.continuous
  --> this : Continuous F
  unfold dens; /-> ⊢ Continuous fun p => c * (D1 F p ^ 2 + D2 F p ^ 2) + (D3 F p ^ 2 + D4 F p ^ 2) - E * F p ^ 2 -/ fun_prop

end Anyon
end

/-! # The lower bound on the four-dimensional cube -/
noncomputable section
namespace Anyon
open Finset MeasureTheory

def mom (w : ℕ → ℝ → ℝ) (g : ℝ → ℝ) (i : ℕ) : ℝ := J fun x => g x * w i x

/-- A family that is at most orthonormal. -/
structure Bes (n : ℕ) (w : ℕ → ℝ → ℝ) : Prop where
  cont : ∀ i, Continuous (w i)
  le : ∀ c : ℕ → ℝ, (J fun x => (∑ i ∈ range n, c i * w i x) ^ 2) ≤ ∑ i ∈ range n, c i ^ 2

def comb (n : ℕ) (T : ℕ → ℕ → ℝ) (u : ℕ → ℝ → ℝ) (i : ℕ) (x : ℝ) : ℝ := ∑ a ∈ range n, T i a * u a x

lemma mom_comb {u : ℕ → ℝ → ℝ} {g} (hg : Continuous g) (hu : ∀ a, Continuous (u a)) (n T i) :
    mom (comb n T u) g i = ∑ a ∈ range n, T i a * mom u g a := J_comb hg hu _ _

def loss (n : ℕ) (w : ℕ → ℝ → ℝ) (g : ℝ → ℝ) : ℝ :=
  (J fun x => g x ^ 2) - ∑ i ∈ range n, mom w g i ^ 2

/-- The energy of the finite model: oscillators, and a spring to the boundary value. -/
def Kq (n : ℕ) (w : ℕ → ℝ → ℝ) (lam β : ℕ → ℝ) (γ : ℝ) (g : ℝ → ℝ) : ℝ :=
  ∑ i ∈ range n, lam i * mom w g i ^ 2 + γ * (g 0 - ∑ i ∈ range n, β i * mom w g i) ^ 2

/-- The finite model lies below `∫ g'²`, for the functions that vanish at 0 if `dir` holds. -/
structure Line (dir : Prop) (n : ℕ) (w : ℕ → ℝ → ℝ) (lam β : ℕ → ℝ) (γ ε : ℝ) : Prop where
  bes : Bes n w
  lam0 : ∀ i < n, 0 ≤ lam i
  γ0 : 0 ≤ γ
  le : ∀ g K, Continuous g → (dir → g 0 = 0) → Ener g K →
    5.0625 * loss n w g + Kq n w lam β γ g ≤ K + ε * J fun x => g x ^ 2

variable {n : ℕ} {w v : ℕ → ℝ → ℝ} {lam β : ℕ → ℝ} {γ ε : ℝ} {dir : Prop}

lemma loss_eq (cw : ∀ i, Continuous (w i)) {g} (hg : Continuous g) : loss n w g =
    (J fun x => (g x - ∑ i ∈ range n, w i x * mom w g i) ^ 2) +
      (∑ i ∈ range n, mom w g i ^ 2 - J fun x => (∑ i ∈ range n, mom w g i * w i x) ^ 2) := by
  simp only [sub_sq, mul_assoc, mul_comm (w _ _), loss]; jlin
  --> ⊢ (J fun x => g x ^ 2) - ∑ i ∈ range n, mom w g i ^ 2 = (((J fun x => g x ^ 2) - 2 * J fun x => g x * ∑ x_1 ∈ range n, mom w g x_1 * w x_1 x) + J fun x => (∑ x_1 ∈ range n, mom w g x_1 * w x_1 x) ^ 2) + …
  rw [J_comb hg cw]; simp only [sq, mom]; ring

lemma Bes.bessel (B : Bes n w) (g : ℝ → ℝ) (hg : Continuous g := by fun_prop) :
    ∑ i ∈ range n, mom w g i ^ 2 ≤ J fun x => g x ^ 2 := by
  rw [← sub_nonneg, ← loss, loss_eq B.cont hg]
  --> ⊢ 0 ≤ (J fun x => (g x - ∑ i ∈ range n, w i x * mom w g i) ^ 2) + (∑ i ∈ range n, mom w g i ^ 2 - J fun x => (∑ i ∈ range n, mom w g i * w i x) ^ 2)
  exact add_nonneg (J_nonneg fun _ => sq_nonneg _) (sub_nonneg.2 (B.le _))

lemma bes_comb {m u u' z d G} (M : Modes m u u' z d G) (hn : n ≤ m) {T : ℕ → ℕ → ℝ}
    (h : ∀ x, 0 ≤ qf n (fun i j => (if i = j then 1 else 0) -
      ∑ a ∈ range n, T i a * ∑ b ∈ range n, G a b * T j b) x) : Bes n (comb n T u) := by
  refine ⟨fun i => by have := M.cont; unfold comb; fun_prop, fun c => ?_⟩
  --> c : ℕ → ℝ  ⊢ (J fun x => (∑ i ∈ range n, c i * comb n T u i x) ^ 2) ≤ ∑ i ∈ range n, c i ^ 2
  simp only [comb, sum_assoc, M.mass hn]
  --> ⊢ (qf n G fun a => ∑ i ∈ range n, c i * T i a) ≤ ∑ i ∈ range n, c i ^ 2
  simpa only [qf_sub, qf_diag, qf_comp, one_mul, sub_nonneg] using h c

/-- The certificate for the model with a free boundary value. -/
lemma line_free {u u' z d G} (M : Modes (n + 1) u u' z d G) (hn : 0 < n) {T H : ℕ → ℕ → ℝ} {c : ℝ}
    {q : ℕ → ℝ} (B : Bes n (comb n T u)) (lam0 : ∀ i < n, 0 ≤ lam i) (γ0 : 0 ≤ γ) (ε0 : 0 ≤ ε)
    (hc : c ≠ 0) (T0 : ∀ a, T 0 a = if a = 0 then c else 0)
    (H1 : ∀ m < n, ∀ a < n, H m a * (z a + 5.0625) = (5.0625 - lam m) * T m a)
    (H2 : ∀ a < n, H n a * (z a + 5.0625) = γ * ∑ i ∈ range n, β i * T i a)
    (H3 : ∀ m, ∑ a ∈ range (n + 1), H m a * d a = if m = n then γ else 0) (zn : z n = -5.0625)
    (hq : ∀ m, q m = (if m = 0 then 1 / c else 0) - ∑ a ∈ range (n + 1), H m a * G 0 a)
    (psd : ∀ x, 0 ≤ qf (n + 1) (fun i j =>
      (if i = j then if i = n then γ else lam i - 5.0625 + ε else 0)
      - (∑ a ∈ range (n + 1), H i a * ∑ b ∈ range (n + 1), (d b - z b * G a b - 5.0625 * G a b) * H j b)
      - 5.0625 * q i * q j) x) : Line False n (comb n T u) lam β γ ε := by
  refine ⟨B, lam0, γ0, fun g K hg _ hK => ?_⟩
  --> g : ℝ → ℝ;  K : ℝ;  hg : Continuous g;  x✝ : False → g 0 = 0;  hK : Ener g K
  --> ⊢ 5.0625 * loss n (comb n T u) g + Kq n (comb n T u) lam β γ g ≤ K + ε * J fun x => g x ^ 2
  have b := mul_le_mul_of_nonneg_left (B.bessel g) ε0
  --> b : ε * ∑ i ∈ range n, mom (comb n T u) g i ^ 2 ≤ ε * J fun x => g x ^ 2
  have hx := mom_comb hg M.cont n T
  --> hx : ∀ (i : ℕ), mom (comb n T u) g i = ∑ a ∈ range n, T i a * mom u g a
  unfold loss Kq
  --> ⊢ 5.0625 * ((J fun x => g x ^ 2) - ∑ i ∈ range n, mom (comb n T u) g i ^ 2) + (∑ i ∈ range n, lam i * mom (comb n T u) g i ^ 2 + γ * (g 0 - ∑ i ∈ range n, β i * mom (comb n T u) g i) ^ 2) ≤ K + ε * J fun x => g x ^ 2
  generalize mom (comb n T u) g = x at *
  --> x : ℕ → ℝ;  b : ε * ∑ i ∈ range n, x i ^ 2 ≤ ε * J fun x => g x ^ 2
  --> hx : ∀ (i : ℕ), x i = ∑ a ∈ range n, T i a * mom u g a
  --> ⊢ 5.0625 * ((J fun x => g x ^ 2) - ∑ i ∈ range n, x i ^ 2) + (∑ i ∈ range n, lam i * x i ^ 2 + γ * (g 0 - ∑ i ∈ range n, β i * x i) ^ 2) ≤ K + ε * J fun x => g x ^ 2
  obtain ⟨ξ, h1, h2⟩ : ∃ ξ : ℕ → ℝ, (∀ i ∈ range n, ξ i = x i) ∧ ξ n = g 0 - ∑ i ∈ range n, β i * x i :=
    ⟨fun i => if i < n then x i else _, fun i hi => if_pos (mem_range.1 hi), if_neg (lt_irrefl _)⟩
  have k := M.below (by omega) hg hK fun a => ∑ m ∈ range (n + 1), ξ m * H m a
  --> k : (2 * ∑ a ∈ range (n + 1), (∑ m ∈ range (n + 1), ξ m * H m a) * (d a * g 0 - (z a + 5.0625) * J fun x => g x * u a x) - qf (n + 1) (fun a b => d b - z b * G a b - 5.0625 * G a b) fun a => ∑ m ∈ range (n + 1), ξ m * H m a) - 5.0625 * (J g - ∑ a ∈ range (n + 1), (∑ m ∈ range (n + 1), ξ m * H m a) * G 0 a) ^ 2 ≤ K - 5.0625 * J fun x => g x ^ 2
  have p := psd ξ
  --> p : 0 ≤ qf (n + 1) (fun i j => (if i = j then if i = n then γ else lam i - 5.0625 + ε else 0) - ∑ a ∈ range (n + 1), H i a * ∑ b ∈ range (n + 1), (d b - z b * G a b - 5.0625 * G a b) * H j b - 5.0625 * q i * q j) ξ
  rw [qf_sub, qf_sub, qf_diag, qf_one, qf_comp] at p
  --> p : 0 ≤ (∑ i ∈ range (n + 1), (if i = n then γ else lam i - 5.0625 + ε) * ξ i ^ 2 - qf (n + 1) (fun a b => d b - z b * G a b - 5.0625 * G a b) fun a => ∑ i ∈ range (n + 1), ξ i * H i a) - 5.0625 * (∑ i ∈ range (n + 1), q i * ξ i) ^ 2
  rw [← sum_assoc, ← sum_assoc] at k
  --> k : (2 * ∑ i ∈ range (n + 1), ξ i * ∑ a ∈ range (n + 1), H i a * … - …) - 5.0625 * (J g - ∑ i ∈ range (n + 1), ξ i * ∑ a ∈ range (n + 1), H i a * G 0 a) ^ 2 ≤ K - 5.0625 * J fun x => g x ^ 2
  have e1 : ∑ i ∈ range (n + 1), q i * ξ i =
      J g - ∑ i ∈ range (n + 1), ξ i * ∑ a ∈ range (n + 1), H i a * G 0 a := by
    simp only [mul_comm (q _)]; simp only [hq, mul_sub, sum_sub_distrib]
    --> ⊢ (∑ x ∈ range (n + 1), ξ x * if x = 0 then 1 / c else 0) - ∑ x ∈ range (n + 1), ξ x * ∑ a ∈ range (n + 1), H x a * G 0 a = …
    simp [h1 0 (mem_range.2 hn), hx, T0, hn, mom, M.one]; /-> ⊢ (c * J fun x => g x) * c⁻¹ = J g -/ field_simp
  have e0 : ∀ m, ∑ a ∈ range (n + 1), H m a * (d a * g 0 - (z a + 5.0625) * J fun x => g x * u a x) =
      (if m = n then γ else 0) * g 0 - ∑ a ∈ range n, H m a * (z a + 5.0625) * mom u g a := fun m => by
    --> m : ℕ
    --> ⊢ ∑ a ∈ range (n + 1), H m a * (d a * g 0 - (z a + 5.0625) * J fun x => g x * u a x) = (if m = n then γ else 0) * g 0 - ∑ a ∈ range n, H m a * (z a + 5.0625) * mom u g a
    simp only [mul_sub, ← mul_assoc, sum_sub_distrib, ← sum_mul, H3]
    --> ⊢ ((if m = n then γ else 0) * g 0 - ∑ x ∈ range (n + 1), H m x * (z x + 5.0625) * J fun x_1 => g x_1 * u x x_1) = …
    simp [sum_range_succ, zn, mom]
  have e2 : ∀ m ∈ range n, ξ m * ((if m = n then γ else 0) * g 0 -
      ∑ a ∈ range n, H m a * (z a + 5.0625) * mom u g a) = lam m * x m ^ 2 - 5.0625 * x m ^ 2 := by
    intro m hm
    --> m : ℕ;  hm : m ∈ range n
    rw [sum_congr rfl fun a ha => by rw [H1 m (mem_range.1 hm) a (mem_range.1 ha), mul_assoc],
      ← mul_sum, ← hx, h1 m hm, if_neg (mem_range.1 hm).ne]; /-> ⊢ x m * (0 * g 0 - (5.0625 - lam m) * x m) = lam m * x m ^ 2 - 5.0625 * x m ^ 2 -/ ring
  have e3 : ∑ a ∈ range n, H n a * (z a + 5.0625) * mom u g a = γ * ∑ i ∈ range n, β i * x i := by
    rw [sum_congr rfl fun a ha => by rw [H2 a (mem_range.1 ha), mul_assoc], ← mul_sum, ← sum_assoc]
    --> ⊢ γ * ∑ i ∈ range n, β i * ∑ a ∈ range n, T i a * mom u g a = γ * ∑ i ∈ range n, β i * x i
    simp only [hx]
  have e4 : ∀ i ∈ range n, (if i = n then γ else lam i - 5.0625 + ε) * ξ i ^ 2 =
      lam i * x i ^ 2 - 5.0625 * x i ^ 2 + ε * x i ^ 2 := fun m hm => by
    --> m : ℕ;  hm : m ∈ range n
    --> ⊢ (if m = n then γ else lam m - 5.0625 + ε) * ξ m ^ 2 = lam m * x m ^ 2 - 5.0625 * x m ^ 2 + ε * x m ^ 2
    rw [h1 m hm, if_neg (mem_range.1 hm).ne]; /-> ⊢ (lam m - 5.0625 + ε) * x m ^ 2 = lam m * x m ^ 2 - 5.0625 * x m ^ 2 + ε * x m ^ 2 -/ ring
  rw [← e1] at k
  --> k : … - 5.0625 * (∑ i ∈ range (n + 1), q i * ξ i) ^ 2 ≤ K - 5.0625 * J fun x => g x ^ 2
  simp only [e0] at k
  --> k : (2 * ∑ x ∈ range (n + 1), ξ x * ((if x = n then γ else 0) * g 0 - ∑ a ∈ range n, H x a * (z a + 5.0625) * mom u g a) - …) - … ≤ K - 5.0625 * J fun x => g x ^ 2
  rw [sum_range_succ, sum_congr rfl e2, e3, h2] at k
  --> k : (2 * (∑ x_1 ∈ range n, (lam x_1 * x x_1 ^ 2 - 5.0625 * x x_1 ^ 2) + (g 0 - ∑ i ∈ range n, β i * x i) * ((if n = n then γ else 0) * g 0 - γ * ∑ i ∈ range n, β i * x i)) - …) - … ≤ K - 5.0625 * J fun x => g x ^ 2
  rw [sum_range_succ, sum_congr rfl e4, h2] at p
  --> p : 0 ≤ (∑ x_1 ∈ range n, (lam x_1 * x x_1 ^ 2 - 5.0625 * x x_1 ^ 2 + ε * x x_1 ^ 2) + (if n = n then γ else lam n - 5.0625 + ε) * (g 0 - ∑ i ∈ range n, β i * x i) ^ 2 - …) - …
  simp only [if_true, sum_add_distrib, sum_sub_distrib, ← mul_sum] at k p
  --> k : (2 * (∑ x_1 ∈ range n, lam x_1 * x x_1 ^ 2 - 5.0625 * ∑ i ∈ range n, x i ^ 2 + (g 0 - ∑ i ∈ range n, β i * x i) * (γ * g 0 - γ * ∑ i ∈ range n, β i * x i)) - …) - … ≤ K - 5.0625 * J fun x => g x ^ 2
  --> p : 0 ≤ (∑ x_1 ∈ range n, lam x_1 * x x_1 ^ 2 - 5.0625 * ∑ i ∈ range n, x i ^ 2 + ε * ∑ i ∈ range n, x i ^ 2 + γ * … - …) - …
  linarith

/-- The certificate for the model with the boundary value 0. -/
lemma Line.fixed (L : Line False n w lam β γ ε) {U : ℕ → ℕ → ℝ} {mu : ℕ → ℝ} (mu0 : ∀ i < n, 0 ≤ mu i)
    (p1 : ∀ x, 0 ≤ qf n (fun i j => (if i = j then 1 else 0) - ∑ a ∈ range n, 1 * U i a * U j a) x)
    (p2 : ∀ x, 0 ≤ qf n (fun i j => (if i = j then lam i - 5.0625 else 0) + γ * β i * β j
      - ∑ a ∈ range n, (mu a - 5.0625) * U a i * U a j) x) : Line True n (comb n U w) mu β 0 ε := by
  have cw := L.bes.cont
  --> cw : ∀ (i : ℕ), Continuous (w i)
  refine ⟨⟨fun i => by unfold comb; fun_prop, fun c => ?_⟩, mu0, le_rfl, fun g K hg h0 hK => ?_⟩
  --> c : ℕ → ℝ  ⊢ (J fun x => (∑ i ∈ range n, c i * comb n U w i x) ^ 2) ≤ ∑ i ∈ range n, c i ^ 2
  · simp only [comb, sum_assoc]
    --> ⊢ (J fun x => (∑ a ∈ range n, (∑ i ∈ range n, c i * U i a) * w a x) ^ 2) ≤ ∑ i ∈ range n, c i ^ 2
    refine (L.bes.le _).trans ?_
    --> ⊢ ∑ i ∈ range n, (∑ i_1 ∈ range n, c i_1 * U i_1 i) ^ 2 ≤ ∑ i ∈ range n, c i ^ 2
    have := p1 c
    --> this : 0 ≤ qf n (fun i j => (if i = j then 1 else 0) - ∑ a ∈ range n, 1 * U i a * U j a) c
    rw [qf_sub, qf_diag, qf_squares n n _ fun a i => U i a] at this
    --> this : 0 ≤ ∑ i ∈ range n, 1 * c i ^ 2 - ∑ a ∈ range n, 1 * (∑ i ∈ range n, U i a * c i) ^ 2
    simpa [mul_comm] using this
  --> g : ℝ → ℝ;  K : ℝ;  hg : Continuous g;  h0 : True → g 0 = 0;  hK : Ener g K
  --> ⊢ 5.0625 * loss n (comb n U w) g + Kq n (comb n U w) mu β 0 g ≤ K + ε * J fun x => g x ^ 2
  · have k := L.le g K hg False.elim hK
    --> k : 5.0625 * loss n w g + Kq n w lam β γ g ≤ K + ε * J fun x => g x ^ 2
    have p := p2 (mom w g)
    --> p : 0 ≤ qf n (fun i j => (if i = j then lam i - 5.0625 else 0) + γ * β i * β j - ∑ a ∈ range n, (mu a - 5.0625) * U a i * U a j) (mom w g)
    rw [qf_sub, qf_add, qf_diag, qf_one, qf_squares] at p
    --> p : 0 ≤ ∑ i ∈ range n, (lam i - 5.0625) * mom w g i ^ 2 + γ * (∑ i ∈ range n, β i * mom w g i) ^ 2 - ∑ a ∈ range n, (mu a - 5.0625) * (∑ i ∈ range n, U a i * mom w g i) ^ 2
    simp only [loss, Kq, mom_comb hg cw, h0 trivial, sub_mul, sum_sub_distrib, ← mul_sum] at k p ⊢
    --> k : 5.0625 * ((J fun x => g x ^ 2) - ∑ i ∈ range n, mom w g i ^ 2) + (∑ i ∈ range n, lam i * mom w g i ^ 2 + γ * (0 - ∑ i ∈ range n, β i * mom w g i) ^ 2) ≤ K + ε * J fun x => g x ^ 2
    --> p : 0 ≤ ∑ x ∈ range n, lam x * mom w g x ^ 2 - 5.0625 * ∑ i ∈ range n, mom w g i ^ 2 + … - (∑ x ∈ range n, mu x * (∑ i ∈ range n, U x i * mom w g i) ^ 2 - 5.0625 * ∑ i ∈ range n, (∑ i_1 ∈ range n, U i i_1 * mom w g i_1) ^ 2)
    --> ⊢ 5.0625 * ((J fun x => g x ^ 2) - ∑ x ∈ range n, (∑ a ∈ range n, U x a * mom w g a) ^ 2) + (∑ x ∈ range n, mu x * (∑ a ∈ range n, U x a * mom w g a) ^ 2 + 0 * (0 - ∑ x ∈ range n, β x * ∑ a ∈ range n, U x a * mom w g a) ^ 2) ≤ K + ε * J fun x => g x ^ 2
    linarith

@[fun_prop] lemma continuous_mom {P : Type} [TopologicalSpace P] {f : P → ℝ → ℝ} {i}
    (hw : Continuous (w i)) (hf : Continuous fun p : P × ℝ => f p.1 p.2) :
    Continuous fun p => mom w (f p) i := by unfold mom; /-> ⊢ Continuous fun p => J fun x => f p x * w i x -/ fun_prop

lemma mom_comm (cw : ∀ i, Continuous (w i)) (cv : ∀ i, Continuous (v i)) {f : ℝ → ℝ → ℝ}
    (hf : Continuous fun p : ℝ × ℝ => f p.1 p.2) (i k) :
    mom v (fun y => mom w (f · y) i) k = mom w (fun x => mom v (f x) k) i := by
  simp only [mom, ← J_mul']
  --> ⊢ (J fun x => J fun x_1 => f x_1 x * w i x_1 * v k x) = J fun x => J fun x_1 => f x x_1 * v k x_1 * w i x
  rw [J_swap _]; /-> ⊢ (J fun y => J fun x => f y x * w i y * v k x) = J fun x => J fun x_1 => f x x_1 * v k x_1 * w i x -/ simp only [mul_right_comm]

lemma mom_sum (cw : ∀ i, Continuous (w i)) (g : ℕ → ℝ → ℝ) (hg : ∀ k, Continuous (g k)) (c : ℕ → ℝ)
    (s : Finset ℕ) (i) : ∑ k ∈ s, c k * mom w (g k) i = mom w (fun x => ∑ k ∈ s, c k * g k x) i := by
  simp only [mom, sum_mul, mul_assoc]; /-> ⊢ (∑ k ∈ s, c k * J fun x => g k x * w i x) = J fun x => ∑ x_1 ∈ s, c x_1 * (g x_1 x * w i x) -/ jlin

lemma mom_sub (cw : ∀ i, Continuous (w i)) {f g : ℝ → ℝ} (hf : Continuous f) (hg : Continuous g) (i) :
    mom w f i - mom w g i = mom w (fun x => f x - g x) i := by
  simp only [mom, sub_mul]; /-> ⊢ ((J fun x => f x * w i x) - J fun x => g x * w i x) = J fun x => f x * w i x - g x * w i x -/ jlin

lemma Bes.bessel2 (B : Bes n w) (f : ℝ → ℝ → ℝ)
    (hf : Continuous fun p : ℝ × ℝ => f p.1 p.2 := by fun_prop) :
    ∑ i ∈ range n, (J fun y => mom w (f · y) i ^ 2) ≤ J fun x => J fun y => f x y ^ 2 := by
  have cw := B.cont
  --> cw : ∀ (i : ℕ), Continuous (w i)
  rw [J_swap _, ← J_sum (by intro; /-> ⊢ Continuous fun y => mom w (fun x => f x y) i✝ ^ 2 -/ fun_prop)]
  --> ⊢ (J fun x => ∑ i ∈ range n, mom w (fun x_1 => f x_1 x) i ^ 2) ≤ J fun y => J fun x => f x y ^ 2
  exact J_mono fun y _ => B.bessel _

open scoped MatrixOrder in
lemma qf_sos {A : ℕ → ℕ → ℝ} (hs : ∀ i j, A i j = A j i) (h : ∀ x, 0 ≤ qf n A x) :
    ∃ R : ℕ → ℕ → ℝ, ∀ x, qf n A x = ∑ a ∈ range n, 1 * (∑ i ∈ range n, R a i * x i) ^ 2 := by
  have : (Matrix.of fun i j : Fin n => A i j).PosSemidef := by
    refine .of_dotProduct_mulVec_nonneg (by ext i j; simpa using hs j i) fun x => ?_
    --> x : Fin n → ℝ  ⊢ 0 ≤ star x ⬝ᵥ (Matrix.of fun i j => A ↑i ↑j).mulVec x
    simpa [qf, sum_range, dotProduct, Matrix.mulVec, mul_sum, mul_assoc] using
      h fun i => if h : i < n then x ⟨i, h⟩ else 0
  obtain ⟨R, hR⟩ := CStarAlgebra.nonneg_iff_eq_star_mul_self.1 this.nonneg
  --> R : Matrix (Fin n) (Fin n) ℝ;  hR : (Matrix.of fun i j => A ↑i ↑j) = star R * R
  refine ⟨fun a i => if h : a < n ∧ i < n then R ⟨a, h.1⟩ ⟨i, h.2⟩ else 0, fun x => ?_⟩
  --> x : ℕ → ℝ
  --> ⊢ qf n A x = ∑ a ∈ range n, 1 * (∑ i ∈ range n, (fun a i => if h : a < n ∧ i < n then R ⟨a, ⋯⟩ ⟨i, ⋯⟩ else 0) a i * x i) ^ 2
  rw [← qf_squares]
  --> ⊢ qf n A x = qf n (fun i j => ∑ a ∈ range n, (1 * …) * if h : a < n ∧ j < n then R ⟨a, ⋯⟩ ⟨j, ⋯⟩ else 0) x
  refine qf_congr _ fun i hi j hj => ?_
  --> i : ℕ;  hi : i < n;  j : ℕ;  hj : j < n
  --> ⊢ A i j = ∑ a ∈ range n, (1 * if h : a < n ∧ i < n then R ⟨a, ⋯⟩ ⟨i, ⋯⟩ else 0) * if h : a < n ∧ j < n then R ⟨a, ⋯⟩ ⟨j, ⋯⟩ else 0
  simpa [sum_range, hi, hj, Matrix.mul_apply] using congr_fun₂ hR ⟨i, hi⟩ ⟨j, hj⟩

/-- What the energy along one line is compared with. -/
def Qq (E : ℝ) (n : ℕ) (w : ℕ → ℝ → ℝ) (lam β : ℕ → ℝ) (γ : ℝ) (g : ℝ → ℝ) : ℝ :=
  E * loss n w g + Kq n w lam β γ g

@[fun_prop] lemma continuous_Qq {P : Type} [TopologicalSpace P] {f : P → ℝ → ℝ} {E}
    (hw : ∀ i, Continuous (w i)) (hf : Continuous fun p : P × ℝ => f p.1 p.2) :
    Continuous fun p => Qq E n w lam β γ (f p) := by unfold Qq loss Kq; /-> ⊢ Continuous fun p => E * ((J fun x => f p x ^ 2) - ∑ i ∈ range n, mom w (f p) i ^ 2) + (∑ i ∈ range n, lam i * mom w (f p) i ^ 2 + γ * (f p 0 - ∑ i ∈ range n, β i * mom w (f p) i) ^ 2) -/ fun_prop

/-- Bessel's inequality in another variable. -/
lemma Line.good (L : Line dir n v lam β γ ε) (B : Bes n w) {E : ℝ} (E0 : 0 ≤ E) (f : ℝ → ℝ → ℝ)
    (hf : Continuous fun p : ℝ × ℝ => f p.1 p.2 := by fun_prop) :
    ∑ i ∈ range n, Qq E n v lam β γ (fun y => mom w (f · y) i) ≤ J fun x => Qq E n v lam β γ (f x) := by
  have cw := B.cont
  --> cw : ∀ (i : ℕ), Continuous (w i)
  have cv := L.bes.cont
  --> cv : ∀ (i : ℕ), Continuous (v i)
  obtain ⟨R, hR⟩ := qf_sos (n := n) (A := fun a b => (if a = b then 1 else 0) - J fun x => v a x * v b x)
    (fun i j => by simp only [eq_comm, mul_comm]) fun c => by
      --> c : ℕ → ℝ  ⊢ 0 ≤ qf n (fun a b => (if a = b then 1 else 0) - J fun x => v a x * v b x) c
      simpa only [qf_sub, qf_diag, ← J_square cv, one_mul, sub_nonneg] using L.bes.le c
  --> R : ℕ → ℕ → ℝ
  --> hR : ∀ (x : ℕ → ℝ), qf n (fun a b => (if a = b then 1 else 0) - J fun x => v a x * v b x) x = ∑ a ∈ range n, 1 * (∑ i ∈ range n, R a i * x i) ^ 2
  simp only [qf_sub, qf_diag, ← J_square cv, one_mul] at hR
  --> hR : ∀ (x : ℕ → ℝ), (∑ x_1 ∈ range n, x x_1 ^ 2 - J fun x_1 => (∑ a ∈ range n, x a * v a x_1) ^ 2) = ∑ x_1 ∈ range n, (∑ i ∈ range n, R x_1 i * x i) ^ 2
  simp (disch := intros; fun_prop) only [Qq, Kq, loss_eq cv, hR]
  simp (disch := intros; fun_prop) only [mom_comm cw cv hf, mom_sum cw, mom_sub cw]
  jlin
  simp only [sum_add_distrib, ← mul_sum]
  refine add_le_add (mul_le_mul_of_nonneg_left (add_le_add ?_ ?_) E0)
    (add_le_add ?_ (mul_le_mul_of_nonneg_left (B.bessel _) L.γ0))
  --> ⊢ (∑ x ∈ range n, J fun x_1 => mom w (fun x => f x x_1 - ∑ k ∈ range n, v k x_1 * mom v (f x) k) x ^ 2) ≤ J fun x => J fun x_1 => (f x x_1 - ∑ i ∈ range n, v i x_1 * mom v (f x) i) ^ 2
  · exact B.bessel2 fun x y => f x y - ∑ k ∈ range n, v k y * mom v (f x) k
  --> ⊢ ∑ x ∈ range n, ∑ x_1 ∈ range n, mom w (fun x => ∑ k ∈ range n, R x_1 k * mom v (f x) k) x ^ 2 ≤ ∑ i ∈ range n, J fun x => (∑ i_1 ∈ range n, R i i_1 * mom v (f x) i_1) ^ 2
  · rw [sum_comm]; /-> ⊢ ∑ y ∈ range n, ∑ x ∈ range n, mom w (fun x => ∑ k ∈ range n, R y k * mom v (f x) k) x ^ 2 ≤ … -/ exact sum_le_sum fun a _ => B.bessel _
  --> ⊢ ∑ x ∈ range n, ∑ x_1 ∈ range n, lam x_1 * mom w (fun x => mom v (f x) x_1) x ^ 2 ≤ ∑ x ∈ range n, lam x * J fun x_1 => mom v (f x_1) x ^ 2
  · rw [sum_comm]; refine sum_le_sum fun a ha => ?_
    --> a : ℕ;  ha : a ∈ range n
    --> ⊢ ∑ x ∈ range n, lam a * mom w (fun x => mom v (f x) a) x ^ 2 ≤ lam a * J fun x => mom v (f x) a ^ 2
    rw [← mul_sum]; /-> ⊢ lam a * ∑ i ∈ range n, mom w (fun x => mom v (f x) a) i ^ 2 ≤ lam a * J fun x => mom v (f x) a ^ 2 -/ exact mul_le_mul_of_nonneg_left (B.bessel _) (L.lam0 a (mem_range.1 ha))

def mom2 (w : ℕ → ℝ → ℝ) (f : ℝ → ℝ → ℝ) (i j : ℕ) : ℝ := mom w (fun x => mom w (f x) j) i

lemma mom2_symm (cw : ∀ i, Continuous (w i)) {f : ℝ → ℝ → ℝ}
    (hf : Continuous fun p : ℝ × ℝ => f p.1 p.2) (hs : ∀ x y, f x y = f y x) (i j) :
    mom2 w f i j = mom2 w f j i := by
  rw [mom2, ← mom_comm cw cw hf, mom2]; congr; ext x; congr; ext y; /-> x y : ℝ  ⊢ f y x = f x y -/ exact hs _ _

/-- The finite model in two directions, with the energy `a` from the other two. -/
def disc (n : ℕ) (w : ℕ → ℝ → ℝ) (lam β : ℕ → ℝ) (γ a : ℝ) (f : ℝ → ℝ → ℝ) : ℝ :=
  ∑ k ∈ range n, ∑ l ∈ range n, (a + lam k + lam l) * mom2 w f k l ^ 2 +
    2 * γ * ∑ l ∈ range n, (mom w (f 0) l - ∑ k ∈ range n, β k * mom2 w f k l) ^ 2

lemma Line.tensor (L : Line dir n w lam β γ ε) {E a : ℝ} (E0 : 0 ≤ E) (a0 : 0 ≤ a + E) (f : ℝ → ℝ → ℝ)
    (hs : ∀ x y, f x y = f y x) (hf : Continuous fun p : ℝ × ℝ => f p.1 p.2 := by fun_prop) :
    disc n w lam β γ a f ≤ a * (J fun y => J fun x => f x y ^ 2) +
      2 * J fun y => Qq E n w lam β γ (f · y) := by
  have cw := L.bes.cont
  --> cw : ∀ (i : ℕ), Continuous (w i)
  have g := L.good L.bes E0 f
  --> g : (∑ i ∈ range n, Qq E n w lam β γ fun y => mom w (fun x => f x y) i) ≤ J fun x => Qq E n w lam β γ (f x)
  have b := L.bes.bessel2 f
  --> b : (∑ i ∈ range n, J fun y => mom w (fun x => f x y) i ^ 2) ≤ J fun x => J fun y => f x y ^ 2
  have e : ∀ y, (f · y) = f y := fun y => funext fun x => hs x y
  rw [J_swap _]
  --> ⊢ disc n w lam β γ a f ≤ (a * J fun y => J fun x => f y x ^ 2) + 2 * J fun y => Qq E n w lam β γ fun x => f x y
  simp only [e] at g b ⊢
  --> g : (∑ x ∈ range n, Qq E n w lam β γ fun y => mom w (f y) x) ≤ J fun x => Qq E n w lam β γ (f x)
  --> b : (∑ x ∈ range n, J fun y => mom w (f y) x ^ 2) ≤ J fun x => J fun y => f x y ^ 2
  --> ⊢ disc n w lam β γ a f ≤ (a * J fun y => J fun x => f y x ^ 2) + 2 * J fun y => Qq E n w lam β γ (f y)
  have b1 : ∀ l, ∑ k ∈ range n, mom2 w f k l ^ 2 ≤ J fun y => mom w (f y) l ^ 2 := fun l => L.bes.bessel _
  have b2 := mul_le_mul_of_nonneg_left ((sum_le_sum fun l _ => b1 l).trans b) a0
  --> b2 : (a + E) * ∑ i ∈ range n, ∑ k ∈ range n, mom2 w f k i ^ 2 ≤ (a + E) * J fun x => J fun y => f x y ^ 2
  have g0 := L.good L.bes le_rfl f
  --> g0 : (∑ i ∈ range n, Qq 0 n w lam β γ fun y => mom w (fun x => f x y) i) ≤ J fun x => Qq 0 n w lam β γ (f x)
  simp only [e] at g0
  --> g0 : (∑ x ∈ range n, Qq 0 n w lam β γ fun y => mom w (f y) x) ≤ J fun x => Qq 0 n w lam β γ (f x)
  have s : ∀ g, Qq E n w lam β γ g = E * ((J fun x => g x ^ 2) - ∑ i ∈ range n, mom w g i ^ 2) +
      Qq 0 n w lam β γ g := fun g => by simp [Qq, loss]
  have cq : Continuous fun y => Qq 0 n w lam β γ (f y) := continuous_Qq cw hf
  simp only [s] at g ⊢
  --> g : ∑ x ∈ range n, (E * ((J fun x_1 => mom w (f x_1) x ^ 2) - ∑ i ∈ range n, mom w (fun y => mom w (f y) x) i ^ 2) + Qq 0 n w lam β γ fun y => mom w (f y) x) ≤ J fun x => E * ((J fun x_1 => f x x_1 ^ 2) - ∑ i ∈ range n, mom w (f x) i ^ 2) + Qq 0 n w lam β γ (f x)
  --> ⊢ disc n w lam β γ a f ≤ … + 2 * J fun y => E * ((J fun x => f y x ^ 2) - ∑ i ∈ range n, mom w (f y) i ^ 2) + Qq 0 n w lam β γ (f y)
  jlin at g ⊢
  --> g : … ≤ E * ((J fun x => J fun x_1 => f x x_1 ^ 2) - ∑ i ∈ range n, J fun x => mom w (f x) i ^ 2) + J fun x => Qq 0 n w lam β γ (f x)
  --> ⊢ disc n w lam β γ a f ≤ … + 2 * (E * ((J fun y => J fun x => f y x ^ 2) - ∑ i ∈ range n, J fun x => mom w (f x) i ^ 2) + J fun x => Qq 0 n w lam β γ (f x))
  have d : disc n w lam β γ a f = a * ∑ l ∈ range n, ∑ k ∈ range n, mom2 w f k l ^ 2 +
      2 * ∑ l ∈ range n, Qq 0 n w lam β γ fun y => mom w (f y) l := by
    have : ∑ k ∈ range n, ∑ l ∈ range n, lam l * mom2 w f k l ^ 2 =
        ∑ l ∈ range n, ∑ k ∈ range n, lam k * mom2 w f k l ^ 2 :=
      sum_congr rfl fun _ _ => sum_congr rfl fun _ _ => by rw [mom2_symm cw hf hs]
    simp only [disc, add_mul, sum_add_distrib, this]
    --> ⊢ ∑ x ∈ range n, ∑ x_1 ∈ range n, a * mom2 w f x x_1 ^ 2 + ∑ x ∈ range n, ∑ x_1 ∈ range n, lam x * mom2 w f x x_1 ^ 2 + ∑ l ∈ range n, ∑ k ∈ range n, lam k * mom2 w f k l ^ 2 + 2 * γ * ∑ l ∈ range n, (mom w (f 0) l - ∑ k ∈ range n, β k * mom2 w f k l) ^ 2 = …
    rw [sum_comm, sum_comm (f := fun k l => lam k * mom2 w f k l ^ 2)]
    --> ⊢ ∑ y ∈ range n, ∑ x ∈ range n, a * mom2 w f x y ^ 2 + ∑ y ∈ range n, ∑ x ∈ range n, lam x * mom2 w f x y ^ 2 + … + … = …
    simp only [Qq, Kq, sum_add_distrib, ← mul_sum, mom2]; ring
  simp only [sum_add_distrib, ← mul_sum, sum_sub_distrib, mom2] at g d b2
  --> b2 : (a + E) * ∑ i ∈ range n, ∑ k ∈ range n, mom w (fun x => mom w (f x) i) k ^ 2 ≤ …
  --> d : disc n w lam β γ a f = a * ∑ l ∈ range n, ∑ k ∈ range n, mom w (fun x => mom w (f x) l) k ^ 2 + …
  --> g : (E * ((∑ x ∈ range n, J fun x_1 => mom w (f x_1) x ^ 2) - ∑ x ∈ range n, …) + ∑ x ∈ range n, …) ≤ E * (… - ∑ x ∈ range n, J fun x_1 => mom w (f x_1) x ^ 2) + J fun x => Qq 0 n w lam β γ (f x)
  linarith

lemma ener_fold {f f1 f2 : ℝ → ℝ → ℝ} (hf : Continuous fun p : ℝ × ℝ => f p.1 p.2)
    (h1 : Continuous fun p : ℝ × ℝ => f1 p.1 p.2) (h2 : Continuous fun p : ℝ × ℝ => f2 p.1 p.2)
    (d1 : ∀ x y, HasDerivAt (f · y) (f1 x y) x) (d2 : ∀ x y, HasDerivAt (f x) (f2 x y) y) {y : ℝ}
    (hy : y ∈ Set.Icc (0:ℝ) 1) : Ener (fun x => f (min x y) (max x y))
      ((∫ x in (0:ℝ)..y, f1 x y ^ 2) + ∫ x in y..(1:ℝ), f2 y x ^ 2) := by
  intro σ σ' dσ cσ' σ1
  --> σ σ' : ℝ → ℝ;  dσ : ∀ (x : ℝ), HasDerivAt σ (σ' x) x;  cσ' : Continuous σ';  σ1 : σ 1 = 0
  --> ⊢ ((-2 * (fun x => f (min x y) (max x y)) 0 * σ 0 - 2 * J fun x => (fun x => f (min x y) (max x y)) x * σ' x) - J fun x => σ x ^ 2) ≤ (∫ (x : ℝ) in 0..y, f1 x y ^ 2) + ∫ (x : ℝ) in y..1, f2 y x ^ 2
  have cσ := cont_of_deriv dσ
  --> cσ : Continuous σ
  have key : ∀ (g g' : ℝ → ℝ) (a b), a ≤ b → (∀ x, HasDerivAt g (g' x) x) → Continuous g' →
      2 * (g b * σ b) - 2 * (g a * σ a) ≤
        (∫ x in a..b, g' x ^ 2) + ∫ x in a..b, 2 * (g x * σ' x) + σ x ^ 2 := by
    intro g g' a b hab d c'
    --> g g' : ℝ → ℝ;  a b : ℝ;  hab : a ≤ b;  d : ∀ (x : ℝ), HasDerivAt g (g' x) x;  c' : Continuous g'
    have c := cont_of_deriv d
    --> c : Continuous g
    rw [← intervalIntegral.integral_add (Continuous.intervalIntegrable (by fun_prop) _ _)
      (Continuous.intervalIntegrable (by fun_prop) _ _)]
    --> ⊢ 2 * (g b * σ b) - 2 * (g a * σ a) ≤ ∫ (x : ℝ) in a..b, g' x ^ 2 + (2 * (g x * σ' x) + σ x ^ 2)
    exact intervalIntegral.sub_le_integral_of_hasDeriv_right_of_le (g := fun x => 2 * (g x * σ x)) hab
      (by fun_prop) (fun x _ => (((d x).fun_mul (dσ x)).const_mul 2).hasDerivWithinAt)
      (Continuous.integrableOn_Icc (by fun_prop)) fun x _ => by nlinarith [sq_nonneg (g' x - σ x)]
  have k1 := key _ _ 0 y hy.1 (d1 · y) (by fun_prop)
  --> k1 : 2 * (f y y * σ y) - 2 * (f 0 y * σ 0) ≤ (∫ (x : ℝ) in 0..y, f1 x y ^ 2) + ∫ (x : ℝ) in 0..y, 2 * (f x y * σ' x) + σ x ^ 2
  have k2 := key _ _ y 1 hy.2 (d2 y) (h2.comp (f := fun x => (y, x)) (by fun_prop))
  --> k2 : 2 * (f y 1 * σ 1) - 2 * (f y y * σ y) ≤ (∫ (x : ℝ) in y..1, f2 y x ^ 2) + ∫ (x : ℝ) in y..1, 2 * (f y x * σ' x) + σ x ^ 2
  have e := J_fold (G := fun x a b => 2 * (f a b * σ' x) + σ x ^ 2) (by fun_prop) hy
  --> e : (J fun x => 2 * (f (min x y) (max x y) * σ' x) + σ x ^ 2) = (∫ (x : ℝ) in 0..y, 2 * (f x y * σ' x) + σ x ^ 2) + ∫ (x : ℝ) in y..1, 2 * (f y x * σ' x) + σ x ^ 2
  jlin at e
  --> e : ((2 * J fun x => f (min x y) (max x y) * σ' x) + J fun x => σ x ^ 2) = …
  simp only [σ1, min_eq_left hy.1, max_eq_right hy.1] at k2 ⊢
  --> k2 : 2 * (f y 1 * 0) - 2 * (f y y * σ y) ≤ …
  --> ⊢ ((-2 * f 0 y * σ 0 - 2 * J fun x => f (min x y) (max x y) * σ' x) - J fun x => σ x ^ 2) ≤ …
  linarith

lemma Line.plane (L : Line dir n w lam β γ ε) {E : ℝ} (hE : E ≤ 5.0625) (f f1 f2 : ℝ → ℝ → ℝ)
    (d1 : ∀ x y, HasDerivAt (f · y) (f1 x y) x) (d2 : ∀ x y, HasDerivAt (f x) (f2 x y) y)
    (bc : dir → ∀ y, f 0 y = 0) (hf : Continuous fun p : ℝ × ℝ => f p.1 p.2 := by fun_prop)
    (h1 : Continuous fun p : ℝ × ℝ => f1 p.1 p.2 := by fun_prop)
    (h2 : Continuous fun p : ℝ × ℝ => f2 p.1 p.2 := by fun_prop) :
    2 * (J fun y => Qq E n w lam β γ fun x => f (min x y) (max x y)) ≤
      (J fun y => J fun x => f1 (min x y) (max x y) ^ 2 + f2 (min x y) (max x y) ^ 2) +
      2 * ε * J fun y => J fun x => f (min x y) (max x y) ^ 2 := by
  have ct := continuous_tail (G := fun y x => f2 y x ^ 2) (by fun_prop)
  --> ct : Continuous fun y => ∫ (x : ℝ) in y..1, f2 y x ^ 2
  have : (J fun y => Qq E n w lam β γ fun x => f (min x y) (max x y)) ≤ J fun y =>
      ((∫ x in (0:ℝ)..y, f1 x y ^ 2) + ∫ x in y..(1:ℝ), f2 y x ^ 2) +
        ε * J fun x => f (min x y) (max x y) ^ 2 := by
    refine J_mono (fun y hy => le_trans ?_ (L.le _ _ (by fun_prop)
      (fun h => by simpa [hy.1] using bc h y) (ener_fold hf h1 h2 d1 d2 hy)))
      (continuous_Qq L.bes.cont (by fun_prop)) (.add (.add (by fun_prop) ct) (by fun_prop))
    --> y : ℝ;  hy : y ∈ Set.Icc 0 1
    --> ⊢ (Qq E n w lam β γ fun x => f (min x y) (max x y)) ≤ (5.0625 * loss n w fun x => f (min x y) (max x y)) + Kq n w lam β γ fun x => f (min x y) (max x y)
    exact add_le_add (mul_le_mul_of_nonneg_right hE (sub_nonneg.2 (L.bes.bessel _))) le_rfl
  rw [J_add (.fun_add (by fun_prop) ct) (by fun_prop), J_add (by fun_prop) ct, J_mul,
    tri_swap (G := fun y x => f2 y x ^ 2) (by fun_prop)] at this
  --> this : … ≤ ((J fun i => ∫ (x : ℝ) in 0..i, f1 x i ^ 2) + Tri fun y x => f2 y x ^ 2) + ε * J fun y => …
  jlin
  --> ⊢ … ≤ ((J fun x => J fun x_1 => f1 (min x_1 x) (max x_1 x) ^ 2) + J fun x => J fun x_1 => f2 (min x_1 x) (max x_1 x) ^ 2) + …
  rw [JJ_fold (G := fun y x => f2 y x ^ 2) (by fun_prop), JJ_fold (G := fun y x => f1 y x ^ 2) (by fun_prop)]
  --> ⊢ … ≤ ((2 * Tri fun y x => f1 y x ^ 2) + 2 * Tri fun y x => f2 y x ^ 2) + …
  unfold Tri at *
  --> this : … ≤ (… + J fun s => ∫ (u : ℝ) in 0..s, (fun y x => f2 y x ^ 2) u s) + …
  --> ⊢ … ≤ ((2 * J fun s => ∫ (u : ℝ) in 0..s, (fun y x => f1 y x ^ 2) u s) + 2 * J fun s => ∫ (u : ℝ) in 0..s, (fun y x => f2 y x ^ 2) u s) + …
  linarith

lemma J_swap3 (f : ℝ → ℝ → ℝ → ℝ) (hf : Continuous fun p : ℝ × ℝ × ℝ => f p.1 p.2.1 p.2.2 := by fun_prop) :
    (J fun t => J fun s => J fun u => f u s t) = J fun s => J fun u => J fun t => f u s t := by
  obtain ⟨F, hF, rfl⟩ : ∃ F : ℝ × ℝ × ℝ → ℝ, Continuous F ∧ f = fun a b c => F (a, b, c) := ⟨_, hf, rfl⟩
  --> ⊢ (J fun t => J fun s => J fun u => (fun a b c => F (a, b, c)) u s t) = J fun s => J fun u => J fun t => (fun a b c => F (a, b, c)) u s t
  rw [J_swap _]; congr; ext s; /-> s : ℝ  ⊢ (J fun x => J fun u => (fun a b c => F (a, b, c)) u s x) = … -/ exact J_swap _

lemma J4_swap (G : X4 → ℝ) (hG : Continuous G := by fun_prop) :
    J4 G = J fun s => J fun u => J fun t => J fun v => G ((u, s), v, t) := by
  rw [← J_swap3 _, J4]; congr; ext t; /-> t : ℝ  ⊢ (J fun v => J fun s => J fun u => G ((u, s), v, t)) = J fun s => J fun u => J fun v => G ((u, s), v, t) -/ exact J_swap3 _

/-- The part of `F` that has the modes `i` and `j` along the box. -/
def part (v : ℕ → ℝ → ℝ) (F : X4 → ℝ) (i j : ℕ) (x y : ℝ) : ℝ :=
  mom2 v (fun u s => F (fold ((u, s), x, y))) i j

lemma part_symm (v F i j x y) : part v F i j x y = part v F i j y x := by
  simp only [part, fold, min_comm x, max_comm x]

lemma continuous_part (cv : ∀ i, Continuous (v i)) {F} (hF : Continuous F) (i j) :
    Continuous fun p : ℝ × ℝ => part v F i j p.1 p.2 := by unfold part mom2; /-> ⊢ Continuous fun p => mom v (fun x => mom v ((fun u s => F (fold ((u, s), p.1, p.2))) x) j) i -/ fun_prop

lemma cube_disc {mu : ℕ → ℝ} {γ' c E E' : ℝ} (X : Line dir n v mu β γ' ε) (Y : Line False n w lam β γ ε)
    (c0 : 0 < c) (c1 : c ≤ 1) (E0 : 0 ≤ E') (E1 : E' ≤ 5.0625 * c) (hE : E' = E + 2 * ε * (1 + c))
    {F : X4 → ℝ} (hF : ContDiff ℝ 1 F) (bc : dir → ∀ s x t, 0 ≤ x → F ((0, s), x, t) = 0) :
    ∑ i ∈ range n, ∑ j ∈ range n, disc n w lam β γ (c * (mu i + mu j) - E') (part v F i j) ≤
      J4 fun p => dens c E F (fold p) := by
  have cv := X.bes.cont
  --> cv : ∀ (i : ℕ), Continuous (v i)
  have cw := Y.bes.cont
  --> cw : ∀ (i : ℕ), Continuous (w i)
  have cF := hF.continuous
  --> cF : Continuous F
  obtain ⟨_, _, _, _⟩ := continuous_D hF
  --> left✝² : Continuous (D1 F);  left✝¹ : Continuous (D2 F);  left✝ : Continuous (D3 F)
  --> right✝ : Continuous (D4 F)
  have dF := fun u s v t => hasDeriv_D (hF.differentiable one_ne_zero ((u, s), v, t))
  --> dF : ∀ (u s v t : ℝ), HasDerivAt (fun x => F ((x, s), v, t)) (D1 F ((u, s), v, t)) u ∧ HasDerivAt (fun x => F ((u, x), v, t)) (D2 F ((u, s), v, t)) s ∧ HasDerivAt (fun x => F ((u, s), x, t)) (D3 F ((u, s), v, t)) v ∧ HasDerivAt (fun x => F ((u, s), v, x)) (D4 F ((u, s), v, t)) t
  have cp := continuous_part cv cF
  --> cp : ∀ (i j : ℕ), Continuous fun p => part v F i j p.1 p.2
  have A : (J fun t => J fun x => ∑ i ∈ range n, ∑ j ∈ range n,
      (c * (mu i + mu j) - E') * part v F i j x t ^ 2) ≤
      J4 fun p => c * (D1 F (fold p) ^ 2 + D2 F (fold p) ^ 2) + (2 * ε * c - E') * F (fold p) ^ 2 := by
    refine J_mono fun t ht => J_mono fun x hx => ?_
    --> t : ℝ;  ht : t ∈ Set.Icc 0 1;  x : ℝ;  hx : x ∈ Set.Icc 0 1
    --> ⊢ … ≤ J fun s => J fun u => (fun p => …) ((u, s), x, t)
    have p := X.plane ((div_le_iff₀ c0).2 E1) (fun u s => F ((u, s), min x t, max x t))
      (fun u s => D1 F ((u, s), min x t, max x t)) (fun u s => D2 F ((u, s), min x t, max x t))
      (fun _ _ => (dF _ _ _ _).1) (fun _ _ => (dF _ _ _ _).2.1) fun h _ => bc h _ _ _ (le_min hx.1 ht.1)
    --> p : (2 * J fun y => Qq (E' / c) n v mu β γ' fun x_1 => F ((min x_1 y, max x_1 y), min x t, max x t)) ≤ (J fun y => J fun x_1 => D1 F ((min x_1 y, max x_1 y), min x t, max x t) ^ 2 + D2 F ((min x_1 y, max x_1 y), min x t, max x t) ^ 2) + 2 * ε * J fun y => J fun x_1 => F ((min x_1 y, max x_1 y), min x t, max x t) ^ 2
    have q := X.tensor (div_nonneg E0 c0.le) (neg_add_cancel _).ge (fun u s => F (fold ((u, s), x, t)))
      fun u s => by simp only [fold, min_comm u, max_comm u]
    --> q : (disc n v mu β γ' (-(E' / c)) fun u s => F (fold ((u, s), x, t))) ≤ (-(E' / c) * J fun y => J fun x_1 => F (fold ((x_1, y), x, t)) ^ 2) + 2 * J fun y => Qq (E' / c) n v mu β γ' fun x_1 => F (fold ((x_1, y), x, t))
    have r := mul_le_mul_of_nonneg_left (((le_add_of_nonneg_right
      (by have := X.γ0; positivity)).trans q).trans (add_le_add le_rfl p)) c0.le
    --> r : c * ∑ k ∈ range n, ∑ l ∈ range n, (-(E' / c) + mu k + mu l) * mom2 v (fun u s => F (fold ((u, s), x, t))) k l ^ 2 ≤ c * ((-(E' / c) * J fun y => J fun x_1 => F (fold ((x_1, y), x, t)) ^ 2) + ((J fun y => J fun x_1 => D1 F ((min x_1 y, max x_1 y), min x t, max x t) ^ 2 + D2 F ((min x_1 y, max x_1 y), min x t, max x t) ^ 2) + 2 * ε * J fun y => J fun x_1 => F ((min x_1 y, max x_1 y), min x t, max x t) ^ 2))
    refine le_trans (le_of_eq ?_) (r.trans (le_of_eq ?_))
    --> ⊢ … = c * ∑ k ∈ range n, ∑ l ∈ range n, (-(E' / c) + mu k + mu l) * mom2 v (fun u s => F (fold ((u, s), x, t))) k l ^ 2
    · simp only [mul_sum, part]
      --> ⊢ ∑ i ∈ range n, ∑ j ∈ range n, (c * (mu i + mu j) - E') * mom2 v … i j ^ 2 = ∑ x_1 ∈ range n, ∑ i ∈ range n, c * ((-(E' / c) + mu x_1 + mu i) * mom2 v (fun u s => F (fold ((u, s), x, t))) x_1 i ^ 2)
      exact sum_congr rfl fun _ _ => sum_congr rfl fun _ _ => by field_simp; /-> x✝² : x✝³ ∈ range n;  x✝ : x✝¹ ∈ range n  ⊢ (c * (mu x✝³ + mu x✝¹) - E') * mom2 v … x✝³ x✝¹ ^ 2 = mom2 v … x✝³ x✝¹ ^ 2 * (-E' + c * mu x✝³ + c * mu x✝¹) -/ ring
    --> ⊢ c * ((-(E' / c) * J fun y => J fun x_1 => F (fold ((x_1, y), x, t)) ^ 2) + ((J fun y => J fun x_1 => D1 F ((min x_1 y, max x_1 y), min x t, max x t) ^ 2 + D2 F ((min x_1 y, max x_1 y), min x t, max x t) ^ 2) + 2 * ε * J fun y => J fun x_1 => F ((min x_1 y, max x_1 y), min x t, max x t) ^ 2)) = …
    · simp only [fold]; jlin; field_simp; ring
  have B : 2 * (J fun t => ∑ i ∈ range n, ∑ j ∈ range n, Qq E' n w lam β γ (part v F i j · t)) ≤
      J4 fun p => (D3 F (fold p) ^ 2 + D4 F (fold p) ^ 2) + 2 * ε * F (fold p) ^ 2 := by
    have : (J fun t => ∑ i ∈ range n, ∑ j ∈ range n, Qq E' n w lam β γ (part v F i j · t)) ≤
        J fun t => J fun s => J fun u => Qq E' n w lam β γ fun x => F (fold ((u, s), x, t)) := by
      refine J_mono fun t _ => ?_
      --> t : ℝ;  x✝ : t ∈ Set.Icc 0 1  ⊢ (∑ i ∈ range n, …) ≤ …
      rw [sum_comm, J_swap _]
      --> ⊢ (∑ y ∈ range n, ∑ x ∈ range n, Qq E' n w lam β γ fun x_1 => part v F x y x_1 t) ≤ J fun y => J fun x => Qq E' n w lam β γ fun x_1 => F (fold ((y, x), x_1, t))
      refine (sum_le_sum fun j _ =>
        Y.good X.bes E0 fun u x => mom v (fun s => F (fold ((u, s), x, t))) j).trans ?_
      --> ⊢ (∑ i ∈ range n, J fun x => Qq E' n w lam β γ fun x_1 => mom v (fun s => F (fold ((x, s), x_1, t))) i) ≤ …
      rw [← J_sum (by intro; /-> ⊢ Continuous fun x => Qq E' n w lam β γ fun x_1 => mom v (fun s => F (fold ((x, s), x_1, t))) i✝ -/ fun_prop)]
      --> ⊢ (J fun x => ∑ i ∈ range n, …) ≤ …
      exact J_mono fun u _ => Y.good X.bes E0 fun s x => F (fold ((u, s), x, t))
    refine (mul_le_mul_of_nonneg_left this zero_le_two).trans ?_
    --> ⊢ (2 * J fun t => J fun s => J fun u => Qq E' n w lam β γ fun x => F (fold ((u, s), x, t))) ≤ …
    rw [J_swap3 _, J4_swap _, ← J_mul]
    --> ⊢ (J fun x => 2 * J fun u => J fun t => Qq E' n w lam β γ fun x_1 => F (fold ((u, x), x_1, t))) ≤ J fun s => J fun u => J fun t => J fun v => D3 F (fold ((u, s), v, t)) ^ 2 + D4 F (fold ((u, s), v, t)) ^ 2 + 2 * ε * F (fold ((u, s), v, t)) ^ 2
    refine J_mono fun s _ => ?_
    --> s : ℝ;  x✝ : s ∈ Set.Icc 0 1
    --> ⊢ (2 * J fun u => J fun t => Qq E' n w lam β γ fun x => F (fold ((u, s), x, t))) ≤ …
    rw [← J_mul]
    --> ⊢ (J fun x => 2 * J fun t => Qq E' n w lam β γ fun x_1 => F (fold ((x, s), x_1, t))) ≤ …
    refine J_mono fun u _ => ?_
    --> u : ℝ;  x✝ : u ∈ Set.Icc 0 1
    --> ⊢ (2 * J fun t => Qq E' n w lam β γ fun x => F (fold ((u, s), x, t))) ≤ …
    refine (Y.plane (by linarith) (fun x t => F ((min u s, max u s), x, t))
      (fun x t => D3 F ((min u s, max u s), x, t)) (fun x t => D4 F ((min u s, max u s), x, t))
      (fun _ _ => (dF _ _ _ _).2.2.1) (fun _ _ => (dF _ _ _ _).2.2.2) False.elim).trans (le_of_eq ?_)
    --> ⊢ ((J fun y => J fun x => D3 F ((min u s, max u s), min x y, max x y) ^ 2 + D4 F ((min u s, max u s), min x y, max x y) ^ 2) + 2 * ε * J fun y => J fun x => F ((min u s, max u s), min x y, max x y) ^ 2) = …
    simp only [fold]; /-> ⊢ … = J fun t => J fun v => D3 F ((min u s, max u s), min v t, max v t) ^ 2 + D4 F ((min u s, max u s), min v t, max v t) ^ 2 + 2 * ε * F ((min u s, max u s), min v t, max v t) ^ 2 -/ jlin
  refine (sum_le_sum fun i hi => sum_le_sum fun j hj => Y.tensor E0 (by
    --> i : ℕ;  hi : i ∈ range n;  j : ℕ;  hj : j ∈ range n  ⊢ 0 ≤ c * (mu i + mu j) - E' + E'
    have := X.lam0 i (mem_range.1 hi); have := X.lam0 j (mem_range.1 hj)
    --> this✝ : 0 ≤ mu i;  this : 0 ≤ mu j
    rw [sub_add_cancel]; positivity) _ (part_symm v F i j) (cp i j)).trans ?_
  --> ⊢ ∑ i ∈ range n, ∑ i_1 ∈ range n, (((c * (mu i + mu i_1) - E') * J fun y => J fun x => part v F i i_1 x y ^ 2) + 2 * J fun y => Qq E' n w lam β γ fun x => part v F i i_1 x y) ≤ J4 fun p => dens c E F (fold p)
  simp only [J4, dens] at A B ⊢
  --> A : … ≤ J fun t => J fun v => J fun s => J fun u => c * (D1 F (fold ((u, s), v, t)) ^ 2 + D2 F (fold ((u, s), v, t)) ^ 2) + (2 * ε * c - E') * F (fold ((u, s), v, t)) ^ 2
  --> B : … ≤ J fun t => J fun v => J fun s => J fun u => D3 F (fold ((u, s), v, t)) ^ 2 + D4 F (fold ((u, s), v, t)) ^ 2 + 2 * ε * F (fold ((u, s), v, t)) ^ 2
  --> ⊢ … ≤ J fun t => J fun v => J fun s => J fun u => c * (D1 F (fold ((u, s), v, t)) ^ 2 + D2 F (fold ((u, s), v, t)) ^ 2) + (D3 F (fold ((u, s), v, t)) ^ 2 + D4 F (fold ((u, s), v, t)) ^ 2) - E * F (fold ((u, s), v, t)) ^ 2
  jlin at A B ⊢
  --> A : (∑ x ∈ range n, ∑ x_1 ∈ range n, (c * (mu x + mu x_1) - E') * J fun x_2 => J fun x_3 => part v F x x_1 x_3 x_2 ^ 2) ≤ c * ((J fun x => J fun x_1 => J fun x_2 => J fun x_3 => D1 F (fold ((x_3, x_2), x_1, x)) ^ 2) + J fun x => J fun x_1 => J fun x_2 => J fun x_3 => D2 F (fold ((x_3, x_2), x_1, x)) ^ 2) + (2 * ε * c - E') * J fun x => J fun x_1 => J fun x_2 => J fun x_3 => F (fold ((x_3, x_2), x_1, x)) ^ 2
  --> B : (2 * ∑ x ∈ range n, ∑ i ∈ range n, J fun x_1 => Qq E' n w lam β γ fun x_2 => part v F x i x_2 x_1) ≤ ((J fun x => J fun x_1 => J fun x_2 => J fun x_3 => D3 F (fold ((x_3, x_2), x_1, x)) ^ 2) + J fun x => J fun x_1 => J fun x_2 => J fun x_3 => D4 F (fold ((x_3, x_2), x_1, x)) ^ 2) + 2 * ε * J fun x => J fun x_1 => J fun x_2 => J fun x_3 => F (fold ((x_3, x_2), x_1, x)) ^ 2
  --> ⊢ (long)
  simp only [sum_add_distrib, ← mul_sum]
  refine (add_le_add A B).trans (le_of_eq ?_)
  rw [hE]; ring

/-- The Green's function of the finite model, in the state that the multiplier `β y` makes. -/
def HL (n : ℕ) (lam β : ℕ → ℝ) (γ a : ℝ) (y : ℕ → ℝ) : ℝ :=
  ∑ k ∈ range n, ∑ l ∈ range n, (β k * β l * (y k + y l)) ^ 2 / (a + lam k + lam l) +
    2 * (∑ l ∈ range n, (β l * y l) ^ 2) / γ

lemma complete_square {d h τ b : ℝ} (hd : 0 < d ∨ d ≠ 0 ∧ d * h = τ * b) :
    2 * τ * (b * h) - τ ^ 2 * (b ^ 2 / d) ≤ d * h ^ 2 := by
  have d0 : d ≠ 0 := hd.elim (·.ne') (·.1)
  have : d * h ^ 2 - (2 * τ * (b * h) - τ ^ 2 * (b ^ 2 / d)) = (d * h - τ * b) ^ 2 / d := by
    field_simp; /-> ⊢ d ^ 2 * h ^ 2 - τ * b * (d * h * 2 - τ * b) = (d * h - τ * b) ^ 2 -/ ring
  rw [← sub_nonneg, this]
  --> ⊢ 0 ≤ (d * h - τ * b) ^ 2 / d
  rcases hd with hd | hd
  --> hd : 0 < d
  · positivity
  --> hd : d ≠ 0 ∧ d * h = τ * b
  · simp [hd.2]

lemma disc_ge (γ0 : 0 < γ) {a τ : ℝ} {y : ℕ → ℝ} {f} (hs : ∀ k l, mom2 w f k l = mom2 w f l k)
    (h : ∀ k < n, ∀ l < n, 0 < a + lam k + lam l ∨ a + lam k + lam l ≠ 0 ∧
      (a + lam k + lam l) * mom2 w f k l = τ * (β k * β l * (y k + y l))) :
    4 * τ * ∑ l ∈ range n, β l * (y l * mom w (f 0) l) - τ ^ 2 * HL n lam β γ a y ≤
      disc n w lam β γ a f := by
  have h1 := sum_le_sum fun k hk => sum_le_sum fun l hl =>
    complete_square (h k (mem_range.1 hk) l (mem_range.1 hl))
  --> h1 : ∑ i ∈ range n, ∑ i_1 ∈ range n, (2 * τ * (β i * β i_1 * (y i + y i_1) * mom2 w f i i_1) - τ ^ 2 * ((β i * β i_1 * (y i + y i_1)) ^ 2 / (a + lam i + lam i_1))) ≤ ∑ i ∈ range n, ∑ i_1 ∈ range n, (a + lam i + lam i_1) * mom2 w f i i_1 ^ 2
  have h2 := sum_le_sum fun l (_ : l ∈ range n) => complete_square (τ := τ) (b := β l * y l)
    (h := mom w (f 0) l - ∑ k ∈ range n, β k * mom2 w f k l) (.inl γ0)
  --> h2 : ∑ i ∈ range n, (2 * τ * (β i * y i * (mom w (f 0) i - ∑ k ∈ range n, β k * mom2 w f k i)) - τ ^ 2 * ((β i * y i) ^ 2 / γ)) ≤ ∑ i ∈ range n, γ * (mom w (f 0) i - ∑ k ∈ range n, β k * mom2 w f k i) ^ 2
  have e : ∑ k ∈ range n, ∑ l ∈ range n, β k * β l * (y k + y l) * mom2 w f k l =
      2 * ∑ l ∈ range n, β l * y l * ∑ k ∈ range n, β k * mom2 w f k l := by
    rw [two_mul]; simp only [mul_sum]; rw [sum_comm]; nth_rw 2 [sum_comm]
    --> ⊢ ∑ y_1 ∈ range n, ∑ x ∈ range n, β x * β y_1 * (y x + y y_1) * mom2 w f x y_1 = ∑ y_1 ∈ range n, ∑ x ∈ range n, β x * y x * (β y_1 * mom2 w f y_1 x) + ∑ x ∈ range n, ∑ i ∈ range n, β x * y x * (β i * mom2 w f i x)
    simp only [← sum_add_distrib]
    --> ⊢ … = ∑ x ∈ range n, ∑ x_1 ∈ range n, (β x_1 * y x_1 * (β x * mom2 w f x x_1) + β x * y x * (β x_1 * mom2 w f x_1 x))
    exact sum_congr rfl fun k _ => sum_congr rfl fun l _ => by rw [hs k l]; /-> k : ℕ;  x✝¹ : k ∈ range n;  l : ℕ;  x✝ : l ∈ range n  ⊢ β l * β k * (y l + y k) * mom2 w f l k = β l * y l * (β k * mom2 w f l k) + β k * y k * (β l * mom2 w f l k) -/ ring
  have e2 : ∑ l ∈ range n, β l * y l * (mom w (f 0) l - ∑ k ∈ range n, β k * mom2 w f k l) =
      ∑ l ∈ range n, β l * (y l * mom w (f 0) l) -
        ∑ l ∈ range n, β l * y l * ∑ k ∈ range n, β k * mom2 w f k l := by
    simp only [mul_sub, sum_sub_distrib, mul_assoc]
  simp only [sum_sub_distrib, ← mul_sum, e, e2, ← sum_div] at h1 h2
  --> h1 : 2 * τ * (2 * ∑ l ∈ range n, β l * y l * ∑ k ∈ range n, β k * mom2 w f k l) - τ ^ 2 * ∑ i ∈ range n, ∑ i_1 ∈ range n, (β i * β i_1 * (y i + y i_1)) ^ 2 / (a + lam i + lam i_1) ≤ …
  --> h2 : 2 * τ * (∑ l ∈ range n, β l * (y l * mom w (f 0) l) - ∑ l ∈ range n, β l * y l * ∑ k ∈ range n, β k * mom2 w f k l) - τ ^ 2 * ((∑ i ∈ range n, (β i * y i) ^ 2) / γ) ≤ γ * ∑ i ∈ range n, …
  rw [HL, disc, mul_div_assoc]
  --> ⊢ … - τ ^ 2 * (∑ k ∈ range n, ∑ l ∈ range n, (β k * β l * (y k + y l)) ^ 2 / (a + lam k + lam l) + 2 * ((∑ l ∈ range n, (β l * y l) ^ 2) / γ)) ≤ ∑ k ∈ range n, ∑ l ∈ range n, (a + lam k + lam l) * mom2 w f k l ^ 2 + 2 * γ * ∑ l ∈ range n, (mom w (f 0) l - ∑ k ∈ range n, β k * mom2 w f k l) ^ 2
  linarith

lemma part_sum (cv : ∀ i, Continuous (v i)) (cw : ∀ i, Continuous (w i)) {F} (hF : Continuous F)
    (y : ℕ → ℕ → ℕ → ℝ) :
    ∑ i ∈ range n, ∑ j ∈ range n, ∑ l ∈ range n, β l * (y i j l * mom w (part v F i j 0) l) =
      ∑ l ∈ range n, J fun t => J fun u => J fun s => F (fold ((u, s), 0, t)) *
        (β l * w l t * ∑ i ∈ range n, ∑ j ∈ range n, y i j l * (v i u * v j s)) := by
  have : ∀ l t u s i j, F (fold ((u, s), 0, t)) * (β l * w l t * (y i j l * (v i u * v j s))) =
      β l * (y i j l * (F (fold ((u, s), 0, t)) * v j s * v i u * w l t)) := by intros; /-> t✝ u✝ s✝ : ℝ  ⊢ F (fold ((u✝, s✝), 0, t✝)) * (β l✝ * w l✝ t✝ * (y i✝ j✝ l✝ * (v i✝ u✝ * v j✝ s✝))) = β l✝ * (y i✝ j✝ l✝ * (F (fold ((u✝, s✝), 0, t✝)) * v j✝ s✝ * v i✝ u✝ * w l✝ t✝)) -/ ring
  simp only [mul_sum, this]; jlin
  --> ⊢ … = ∑ x ∈ range n, ∑ x_1 ∈ range n, ∑ x_2 ∈ range n, β x * (y x_1 x_2 x * J fun x_3 => J fun x_4 => J fun x_5 => F (fold ((x_4, x_5), 0, x_3)) * v x_2 x_5 * v x_1 x_4 * w x x_3)
  simp only [part, mom2, mom, J_mul']
  --> ⊢ ∑ i ∈ range n, ∑ j ∈ range n, ∑ l ∈ range n, β l * (y i j l * J fun x => (J fun x_1 => (J fun x_2 => F (fold ((x_1, x_2), 0, x)) * v j x_2) * v i x_1) * w l x) = ∑ x ∈ range n, ∑ x_1 ∈ range n, ∑ x_2 ∈ range n, β x * (y x_1 x_2 x * J fun x_3 => (J fun x => (J fun x_4 => F (fold ((x, x_4), 0, x_3)) * v x_2 x_4) * v x_1 x) * w x x_3)
  conv_rhs => rw [sum_comm]
  --> ⊢ … = ∑ y_1 ∈ range n, ∑ x ∈ range n, ∑ x_1 ∈ range n, β x * (y y_1 x_1 x * J fun x_2 => (J fun x => (J fun x_3 => F (fold ((x, x_3), 0, x_2)) * v x_1 x_3) * v y_1 x) * w x x_2)
  exact sum_congr rfl fun _ _ => sum_comm

/-- The claim on the cube: `FD` vanishes on the first face, and `cs FD + sn FN` on the third. -/
def CubeLower (c cs sn E : ℝ) : Prop :=
  ∀ FD FN : X4 → ℝ, ContDiff ℝ 1 FD → ContDiff ℝ 1 FN → (∀ s v t, 0 ≤ v → FD ((0, s), v, t) = 0) →
    (∀ u s t, 0 ≤ u → cs * FD ((u, s), 0, t) + sn * FN ((u, s), 0, t) = 0) →
    0 ≤ (J4 fun p => dens c E FD (fold p)) + J4 fun p => dens c E FN (fold p)

theorem cube_lower {mu : ℕ → ℝ} {c cs sn E E' : ℝ} {yD yN : ℕ → ℕ → ℕ → ℝ}
    (D : Line True n v mu β 0 ε) (N : Line False n w lam β γ ε) (γ0 : 0 < γ)
    (c0 : 0 < c) (c1 : c ≤ 1) (E0 : 0 < E') (E1 : E' ≤ 5.0625 * c) (hE : E' = E + 2 * ε * (1 + c))
    (hmu : ∀ i < n, E' < 2 * c * mu i) (l0 : lam 0 = 0) (hlam : ∀ i < n, i = 0 ∨ E' < c * lam i)
    (same : ∀ l u s, ∑ i ∈ range n, ∑ j ∈ range n, yD i j l * (v i u * v j s) =
      ∑ i ∈ range n, ∑ j ∈ range n, yN i j l * (w i u * w j s))
    (ne : sn * β 0 * yN 0 0 0 ≠ 0)
    (neg : sn ^ 2 * ∑ i ∈ range n, ∑ j ∈ range n, HL n lam β γ (c * (lam i + lam j) - E') (yN i j) +
      cs ^ 2 * ∑ i ∈ range n, ∑ j ∈ range n, HL n lam β γ (c * (mu i + mu j) - E') (yD i j) ≤ 0) :
    CubeLower c cs sn E := by
  intro FD FN hD hN b1 b3
  --> FD FN : X4 → ℝ;  hD : ContDiff ℝ 1 FD;  hN : ContDiff ℝ 1 FN
  --> b1 : ∀ (s v t : ℝ), 0 ≤ v → FD ((0, s), v, t) = 0
  --> b3 : ∀ (u s t : ℝ), 0 ≤ u → cs * FD ((u, s), 0, t) + sn * FN ((u, s), 0, t) = 0
  --> ⊢ 0 ≤ (J4 fun p => dens c E FD (fold p)) + J4 fun p => dens c E FN (fold p)
  have cv := D.bes.cont
  --> cv : ∀ (i : ℕ), Continuous (v i)
  have cw := N.bes.cont
  --> cw : ∀ (i : ℕ), Continuous (w i)
  have cD := hD.continuous
  --> cD : Continuous FD
  have cN := hN.continuous
  --> cN : Continuous FN
  obtain ⟨τ, hτ⟩ : ∃ τ, -E' * mom2 w (part w FN 0 0) 0 0 = τ * (2 * β 0 * (sn * β 0 * yN 0 0 0)) :=
    ⟨_, (div_mul_cancel₀ _ (by simp only [mul_ne_zero_iff] at ne; simp [ne])).symm⟩
  have kD := le_trans (sum_le_sum fun i hi => sum_le_sum fun j hj =>
    disc_ge (τ := τ * cs) (y := yD i j) γ0 (mom2_symm cw (continuous_part cv cD i j) (part_symm _ _ _ _))
      fun k hk l hl => .inl (by
        --> i : ℕ;  hi : i ∈ range n;  j : ℕ;  hj : j ∈ range n;  k : ℕ;  hk : k < n;  l : ℕ;  hl : l < n
        --> ⊢ 0 < c * (mu i + mu j) - E' + lam k + lam l
        linarith [hmu i (mem_range.1 hi), hmu j (mem_range.1 hj), N.lam0 k hk, N.lam0 l hl]))
    (cube_disc D N c0 c1 E0.le E1 hE hD fun _ => b1)
  --> kD : ∑ i ∈ range n, ∑ i_1 ∈ range n, (4 * (τ * cs) * ∑ l ∈ range n, β l * (yD i i_1 l * mom w (part v FD i i_1 0) l) - (τ * cs) ^ 2 * HL n lam β γ (c * (mu i + mu i_1) - E') (yD i i_1)) ≤ J4 fun p => dens c E FD (fold p)
  have kN := le_trans (sum_le_sum fun i hi => sum_le_sum fun j hj =>
    disc_ge (τ := τ * sn) (y := yN i j) γ0 (mom2_symm cw (continuous_part cw cN i j) (part_symm _ _ _ _))
      fun k hk l hl => by
        --> i : ℕ;  hi : i ∈ range n;  j : ℕ;  hj : j ∈ range n;  k : ℕ;  hk : k < n;  l : ℕ;  hl : l < n
        --> ⊢ 0 < c * (lam i + lam j) - E' + lam k + lam l ∨ c * (lam i + lam j) - E' + lam k + lam l ≠ 0 ∧ (c * (lam i + lam j) - E' + lam k + lam l) * mom2 w (part w FN i j) k l = τ * sn * (β k * β l * (yN i j k + yN i j l))
        rw [mem_range] at hi hj
        --> hi : i < n;  hj : j < n
        have p := fun i hi => mul_nonneg c0.le (N.lam0 i hi)
        --> p : ∀ i < n, 0 ≤ c * lam i
        have q := fun i hi => mul_le_of_le_one_left (N.lam0 i hi) c1
        --> q : ∀ i < n, c * lam i ≤ lam i
        refine or_iff_not_imp_left.2 fun h => ?_
        --> h : ¬0 < c * (lam i + lam j) - E' + lam k + lam l
        --> ⊢ c * (lam i + lam j) - E' + lam k + lam l ≠ 0 ∧ (c * (lam i + lam j) - E' + lam k + lam l) * mom2 w (part w FN i j) k l = τ * sn * (β k * β l * (yN i j k + yN i j l))
        have := p i hi; have := p j hj; have := p k hk; have := p l hl; have := q k hk; have := q l hl
        --> this✝⁴ : 0 ≤ c * lam i;  this✝³ : 0 ≤ c * lam j;  this✝² : 0 ≤ c * lam k;  this✝¹ : 0 ≤ c * lam l
        --> this✝ : c * lam k ≤ lam k;  this : c * lam l ≤ lam l
        obtain rfl := (hlam i hi).resolve_right fun _ => h (by linarith)
        --> hi : 0 < n;  h : ¬0 < c * (lam 0 + lam j) - E' + lam k + lam l;  this : 0 ≤ c * lam 0
        --> ⊢ c * (lam 0 + lam j) - E' + lam k + lam l ≠ 0 ∧ (c * (lam 0 + lam j) - E' + lam k + lam l) * mom2 w (part w FN 0 j) k l = τ * sn * (β k * β l * (yN 0 j k + yN 0 j l))
        obtain rfl := (hlam j hj).resolve_right fun _ => h (by linarith)
        --> hj : 0 < n;  h : ¬0 < c * (lam 0 + lam 0) - E' + lam k + lam l
        --> ⊢ c * (lam 0 + lam 0) - E' + lam k + lam l ≠ 0 ∧ (c * (lam 0 + lam 0) - E' + lam k + lam l) * mom2 w (part w FN 0 0) k l = τ * sn * (β k * β l * (yN 0 0 k + yN 0 0 l))
        obtain rfl := (hlam k hk).resolve_right fun _ => h (by linarith)
        --> hk : 0 < n;  this : c * lam 0 ≤ lam 0;  h : ¬0 < c * (lam 0 + lam 0) - E' + lam 0 + lam l
        --> ⊢ c * (lam 0 + lam 0) - E' + lam 0 + lam l ≠ 0 ∧ (c * (lam 0 + lam 0) - E' + lam 0 + lam l) * mom2 w (part w FN 0 0) 0 l = τ * sn * (β 0 * β l * (yN 0 0 0 + yN 0 0 l))
        obtain rfl := (hlam l hl).resolve_right fun _ => h (by linarith)
        --> hl : 0 < n;  h : ¬0 < c * (lam 0 + lam 0) - E' + lam 0 + lam 0
        --> ⊢ c * (lam 0 + lam 0) - E' + lam 0 + lam 0 ≠ 0 ∧ (c * (lam 0 + lam 0) - E' + lam 0 + lam 0) * mom2 w (part w FN 0 0) 0 0 = τ * sn * (β 0 * β 0 * (yN 0 0 0 + yN 0 0 0))
        rw [l0]; /-> ⊢ c * (0 + 0) - E' + 0 + 0 ≠ 0 ∧ (c * (0 + 0) - E' + 0 + 0) * mom2 w (part w FN 0 0) 0 0 = … -/ constructor <;> linarith)
    (cube_disc N N c0 c1 E0.le E1 hE hN False.elim)
  --> kN : ∑ i ∈ range n, ∑ i_1 ∈ range n, (4 * (τ * sn) * ∑ l ∈ range n, β l * (yN i i_1 l * mom w (part w FN i i_1 0) l) - (τ * sn) ^ 2 * HL n lam β γ (c * (lam i + lam i_1) - E') (yN i i_1)) ≤ J4 fun p => dens c E FN (fold p)
  simp only [sum_sub_distrib, ← mul_sum] at kD kN
  --> kD : 4 * (τ * cs) * ∑ i ∈ range n, ∑ i_1 ∈ range n, … - (τ * cs) ^ 2 * ∑ i ∈ range n, ∑ i_1 ∈ range n, … ≤ J4 fun p => dens c E FD (fold p)
  --> kN : 4 * (τ * sn) * ∑ i ∈ range n, ∑ i_1 ∈ range n, … - (τ * sn) ^ 2 * ∑ i ∈ range n, ∑ i_1 ∈ range n, … ≤ J4 fun p => dens c E FN (fold p)
  have z : cs * ∑ i ∈ range n, ∑ j ∈ range n, ∑ l ∈ range n, β l * (yD i j l * mom w (part v FD i j 0) l) +
      sn * ∑ i ∈ range n, ∑ j ∈ range n, ∑ l ∈ range n, β l * (yN i j l * mom w (part w FN i j 0) l) = 0 := by
    rw [part_sum cv cw cD, part_sum cw cw cN, mul_sum, mul_sum, ← sum_add_distrib]
    --> ⊢ ∑ x ∈ range n, ((cs * J fun t => J fun u => J fun s => FD (fold ((u, s), 0, t)) * (β x * w x t * ∑ i ∈ range n, ∑ j ∈ range n, yD i j x * (v i u * v j s))) + sn * J fun t => J fun u => J fun s => FN (fold ((u, s), 0, t)) * (β x * w x t * ∑ i ∈ range n, ∑ j ∈ range n, yN i j x * (w i u * w j s))) = 0
    refine sum_eq_zero fun l _ => ?_
    --> l : ℕ;  x✝ : l ∈ range n
    --> ⊢ ((cs * J fun t => J fun u => J fun s => FD (fold ((u, s), 0, t)) * (β l * w l t * ∑ i ∈ range n, ∑ j ∈ range n, yD i j l * (v i u * v j s))) + sn * J fun t => J fun u => J fun s => FN (fold ((u, s), 0, t)) * (β l * w l t * ∑ i ∈ range n, ∑ j ∈ range n, yN i j l * (w i u * w j s))) = 0
    simp (disch := fun_prop) only [same, ← J_mul, ← J_add]
    --> ⊢ (J fun x => J fun x_1 => J fun x_2 => cs * (FD (fold ((x_1, x_2), 0, x)) * (β l * w l x * ∑ i ∈ range n, ∑ j ∈ range n, yN i j l * (w i x_1 * w j x_2))) + sn * (FN (fold ((x_1, x_2), 0, x)) * (β l * w l x * ∑ i ∈ range n, ∑ j ∈ range n, yN i j l * (w i x_1 * w j x_2)))) = 0
    refine (J_congr fun t ht => (J_congr fun u hu => (J_congr fun s hs => ?_).trans (J_const 0)).trans
      (J_const 0)).trans (J_const 0)
    --> t : ℝ;  ht : t ∈ Set.Ioc 0 1;  u : ℝ;  hu : u ∈ Set.Ioc 0 1;  s : ℝ;  hs : s ∈ Set.Ioc 0 1
    --> ⊢ cs * (FD (fold ((u, s), 0, t)) * (β l * w l t * ∑ i ∈ range n, ∑ j ∈ range n, yN i j l * (w i u * w j s))) + sn * (FN (fold ((u, s), 0, t)) * (β l * w l t * ∑ i ∈ range n, ∑ j ∈ range n, yN i j l * (w i u * w j s))) = 0
    rw [← mul_assoc cs, ← mul_assoc sn, ← add_mul]
    --> ⊢ (cs * FD (fold ((u, s), 0, t)) + sn * FN (fold ((u, s), 0, t))) * … = 0
    simp only [fold, min_eq_left ht.1.le, b3 _ _ _ (le_min hu.1.le hs.1.le), zero_mul]
  linarith [mul_nonpos_of_nonneg_of_nonpos (sq_nonneg τ) neg, congrArg (τ * ·) z]

end Anyon
end

/-! # A trial function on the four-dimensional cube -/
noncomputable section
namespace Anyon
open Finset

/-- Smooth functions that are symmetric about 1, with their derivatives. -/
structure Fam (f f' : ℕ → ℝ → ℝ) : Prop where
  smooth : ∀ i, ContDiff ℝ (⊤ : ℕ∞) (f i)
  refl : ∀ i x, f i (2 - x) = f i x
  der : ∀ i x, HasDerivAt (f i) (f' i x) x
  cont' : ∀ i, Continuous (f' i)

variable {n m : ℕ} {f f' g g' : ℕ → ℝ → ℝ} {A B : ℕ → ℝ} {σ : ℝ}

lemma Fam.cont (h : Fam f f') (i) : Continuous (f i) := (h.smooth i).continuous

lemma Fam.comb (h : Fam f f') (n T) : Fam (comb n T f) (comb n T f') := by
  have := h.smooth
  --> this : ∀ (i : ℕ), ContDiff ℝ (↑⊤) (f i)
  have := h.cont'
  --> this : ∀ (i : ℕ), Continuous (f' i)
  unfold Anyon.comb
  --> ⊢ Fam (fun i x => ∑ a ∈ range n, T i a * f a x) fun i x => ∑ a ∈ range n, T i a * f' a x
  exact ⟨fun i => by fun_prop, by simp [h.refl], fun i x => .fun_sum fun a _ => (h.der a x).const_mul _,
    fun i => by fun_prop⟩

lemma Modes.fam {z d G} (M : Modes n f f' z d G) : Fam f f' :=
  ⟨fun i => (M.mode i).smooth, fun i => (M.mode i).refl, fun i => (M.mode i).d1, M.cont'⟩

/-- The Gram matrix is below the diagonal matrix `A` if `σ = 1`, and above it if `σ = -1`. -/
structure Bnd (σ : ℝ) (n : ℕ) (f : ℕ → ℝ → ℝ) (A : ℕ → ℝ) : Prop where
  cont : ∀ i, Continuous (f i)
  pos : ∀ i < n, 0 ≤ A i
  le : ∀ c : ℕ → ℝ, σ * (J fun x => (∑ i ∈ range n, c i * f i x) ^ 2) ≤ σ * ∑ i ∈ range n, A i * c i ^ 2

lemma bnd_first {T G : ℕ → ℕ → ℝ} (cf : ∀ i, Continuous (f i)) (pos : ∀ i < n, 0 ≤ A i)
    (hG : ∀ c, (J fun x => (∑ i ∈ range n, c i * f i x) ^ 2) = qf n G c)
    (h : ∀ x, σ * qf n (fun i j => ∑ a ∈ range n, T i a * ∑ b ∈ range n, G a b * T j b) x ≤
      σ * qf n (fun i j => if i = j then A i else 0) x) : Bnd σ n (comb n T f) A := by
  refine ⟨fun i => by unfold comb; fun_prop, pos, fun c => ?_⟩
  --> c : ℕ → ℝ
  --> ⊢ (σ * J fun x => (∑ i ∈ range n, c i * comb n T f i x) ^ 2) ≤ σ * ∑ i ∈ range n, A i * c i ^ 2
  simpa only [comb, sum_assoc, hG] using (qf_diag _ _ _ ▸ qf_comp _ _ _ _ _ ▸ h c :)

lemma Bnd.next {U : ℕ → ℕ → ℝ} (b : Bnd σ n f A) (pos : ∀ i < m, 0 ≤ B i)
    (h : ∀ x, σ * qf m (fun i j => ∑ a ∈ range n, A a * U i a * U j a) x ≤
      σ * qf m (fun i j => if i = j then B i else 0) x) : Bnd σ m (comb n U f) B := by
  have := b.cont
  --> this : ∀ (i : ℕ), Continuous (f i)
  refine ⟨fun i => by unfold comb; fun_prop, pos, fun c => ?_⟩
  --> c : ℕ → ℝ
  --> ⊢ (σ * J fun x => (∑ i ∈ range m, c i * comb n U f i x) ^ 2) ≤ σ * ∑ i ∈ range m, B i * c i ^ 2
  simp only [comb, sum_assoc]
  --> ⊢ (σ * J fun x => (∑ a ∈ range n, (∑ i ∈ range m, c i * U i a) * f a x) ^ 2) ≤ σ * ∑ i ∈ range m, B i * c i ^ 2
  refine (b.le _).trans ?_
  --> ⊢ σ * ∑ i ∈ range n, A i * (∑ i_1 ∈ range m, c i_1 * U i_1 i) ^ 2 ≤ σ * ∑ i ∈ range m, B i * c i ^ 2
  have := h c
  --> this : σ * qf m (fun i j => ∑ a ∈ range n, A a * U i a * U j a) c ≤ σ * qf m (fun i j => if i = j then B i else 0) c
  rw [qf_diag, qf_squares m n _ fun a i => U i a] at this
  --> this : σ * ∑ a ∈ range n, A a * (∑ i ∈ range m, U i a * c i) ^ 2 ≤ σ * ∑ i ∈ range m, B i * c i ^ 2
  simpa only [mul_comm (c _)] using this

def ten (n m : ℕ) (f g : ℕ → ℝ → ℝ) (C : ℕ → ℕ → ℝ) (x y : ℝ) : ℝ :=
  ∑ i ∈ range n, ∑ j ∈ range m, C i j * (f i x * g j y)

lemma ten_swap (C x y) : ten n m f g C x y = ten m n g f (fun i j => C j i) y x := by
  rw [ten, sum_comm]; /-> ⊢ ∑ y_1 ∈ range m, ∑ x_1 ∈ range n, C x_1 y_1 * (f x_1 x * g y_1 y) = ten m n g f (fun i j => C j i) y x -/ simp only [ten, mul_comm (f _ _)]

lemma Bnd.two (a : Bnd σ n f A) (b : Bnd σ m g B) (C) :
    σ * (J fun y => J fun x => ten n m f g C x y ^ 2) ≤
      σ * ∑ i ∈ range n, ∑ j ∈ range m, A i * B j * C i j ^ 2 := by
  have := a.cont
  --> this : ∀ (i : ℕ), Continuous (f i)
  have := b.cont
  --> this : ∀ (i : ℕ), Continuous (g i)
  have e : ∀ x y, ten n m f g C x y = ∑ i ∈ range n, (∑ j ∈ range m, C i j * g j y) * f i x := by
    simp [ten, sum_mul, mul_comm (f _ _), mul_assoc]
  simp only [e]
  --> ⊢ (σ * J fun y => J fun x => (∑ i ∈ range n, (∑ j ∈ range m, C i j * g j y) * f i x) ^ 2) ≤ …
  rw [← J_mul]
  --> ⊢ (J fun x => σ * J fun x_1 => (∑ i ∈ range n, (∑ j ∈ range m, C i j * g j x) * f i x_1) ^ 2) ≤ …
  refine (J_mono fun y _ => a.le _).trans ?_
  --> ⊢ (J fun y => σ * ∑ i ∈ range n, A i * (∑ j ∈ range m, C i j * g j y) ^ 2) ≤ …
  jlin
  --> ⊢ (σ * ∑ x ∈ range n, A x * J fun x_1 => (∑ j ∈ range m, C x j * g j x_1) ^ 2) ≤ …
  simp only [mul_assoc, ← mul_sum]
  --> ⊢ … ≤ σ * ∑ x ∈ range n, A x * ∑ i ∈ range m, B i * C x i ^ 2
  rw [mul_sum, mul_sum]
  --> ⊢ ∑ i ∈ range n, σ * (A i * J fun x => (∑ j ∈ range m, C i j * g j x) ^ 2) ≤ ∑ i ∈ range n, σ * (A i * ∑ i_1 ∈ range m, B i_1 * C i i_1 ^ 2)
  refine sum_le_sum fun i hi => ?_
  --> i : ℕ;  hi : i ∈ range n
  --> ⊢ σ * (A i * J fun x => (∑ j ∈ range m, C i j * g j x) ^ 2) ≤ σ * (A i * ∑ i_1 ∈ range m, B i_1 * C i i_1 ^ 2)
  linarith [mul_le_mul_of_nonneg_left (b.le (C i)) (a.pos i (mem_range.1 hi))]

def ten4 (n1 n3 n4 : ℕ) (f1 f2 f3 f4 : ℕ → ℝ → ℝ) (C : ℕ → ℕ → ℕ → ℕ → ℝ) (p : X4) : ℝ :=
  ten n1 n1 f1 f2 (fun i j => ten n3 n4 f3 f4 (C i j) p.2.1 p.2.2) p.1.1 p.1.2

lemma Bnd.four {n3 n4 A3 A4} (a : Bnd σ n f A) (b : Bnd σ n f' B) (c : Bnd σ n3 g A3)
    (d : Bnd σ n4 g' A4) (C) : σ * (J4 fun p => ten4 n n3 n4 f f' g g' C p ^ 2) ≤
      σ * ∑ i ∈ range n, ∑ j ∈ range n, A i * B j *
        ∑ k ∈ range n3, ∑ l ∈ range n4, A3 k * A4 l * C i j k l ^ 2 := by
  have := a.cont; have := b.cont; have := c.cont; have := d.cont
  --> this✝² : ∀ (i : ℕ), Continuous (f i);  this✝¹ : ∀ (i : ℕ), Continuous (f' i)
  --> this✝ : ∀ (i : ℕ), Continuous (g i);  this : ∀ (i : ℕ), Continuous (g' i)
  simp only [J4, ten4]
  --> ⊢ (σ * J fun t => J fun v => J fun s => J fun u => ten n n f f' (fun i j => ten n3 n4 g g' (C i j) v t) u s ^ 2) ≤ …
  rw [← J_mul]
  --> ⊢ (J fun x => σ * J fun v => J fun s => J fun u => ten n n f f' (fun i j => ten n3 n4 g g' (C i j) v x) u s ^ 2) ≤ …
  refine (J_mono (fun t _ => (J_mul _ _).ge.trans (J_mono (fun v _ => a.two b _) ?_ ?_)) ?_ ?_).trans ?_
  --> t : ℝ;  x✝ : t ∈ Set.Icc 0 1
  --> ⊢ Continuous fun x => σ * J fun y => J fun x_1 => ten n n f f' (fun i j => ten n3 n4 g g' (C i j) x t) x_1 y ^ 2
  any_goals (unfold ten; fun_prop)
  --> ⊢ (J fun t => J fun v => σ * ∑ i ∈ range n, ∑ j ∈ range n, A i * B j * ten n3 n4 g g' (C i j) v t ^ 2) ≤ …
  have k := fun i j => c.two d (C i j)
  --> k : ∀ (i j : ℕ), (σ * J fun y => J fun x => ten n3 n4 g g' (C i j) x y ^ 2) ≤ σ * ∑ i_1 ∈ range n3, ∑ j_1 ∈ range n4, A3 i_1 * A4 j_1 * C i j i_1 j_1 ^ 2
  unfold ten at *
  --> k : ∀ (i j : ℕ), (σ * J fun y => J fun x => (∑ i_1 ∈ range n3, ∑ j_1 ∈ range n4, C i j i_1 j_1 * (g i_1 x * g' j_1 y)) ^ 2) ≤ …
  --> ⊢ (J fun t => J fun v => σ * ∑ i ∈ range n, ∑ j ∈ range n, A i * B j * (∑ i_1 ∈ range n3, ∑ j_1 ∈ range n4, C i j i_1 j_1 * (g i_1 v * g' j_1 t)) ^ 2) ≤ …
  jlin
  --> ⊢ (σ * ∑ x ∈ range n, ∑ x_1 ∈ range n, A x * B x_1 * J fun x_2 => J fun x_3 => (∑ i ∈ range n3, ∑ j ∈ range n4, C x x_1 i j * (g i x_3 * g' j x_2)) ^ 2) ≤ …
  rw [mul_sum, mul_sum]; refine sum_le_sum fun i hi => ?_
  --> i : ℕ;  hi : i ∈ range n
  --> ⊢ (σ * ∑ x ∈ range n, A i * B x * J fun x_1 => J fun x_2 => (∑ i_1 ∈ range n3, ∑ j ∈ range n4, C i x i_1 j * (g i_1 x_2 * g' j x_1)) ^ 2) ≤ σ * …
  rw [mul_sum, mul_sum]; refine sum_le_sum fun j hj => ?_
  --> j : ℕ;  hj : j ∈ range n
  --> ⊢ σ * (A i * B j * J fun x => J fun x_1 => (∑ i_1 ∈ range n3, ∑ j_1 ∈ range n4, C i j i_1 j_1 * (g i_1 x_1 * g' j_1 x)) ^ 2) ≤ σ * (A i * B j * …)
  linarith [mul_le_mul_of_nonneg_left (k i j)
    (mul_nonneg (a.pos i (mem_range.1 hi)) (b.pos j (mem_range.1 hj)))]

structure Symm (F : X4 → ℝ) : Prop where
  smooth : ContDiff ℝ (⊤ : ℕ∞) F
  swap1 : ∀ u s y, F ((u, s), y) = F ((s, u), y)
  swap3 : ∀ x v t, F (x, v, t) = F (x, t, v)
  refl2 : ∀ u s y, F ((u, 2 - s), y) = F ((u, s), y)
  refl4 : ∀ x v t, F (x, v, 2 - t) = F (x, v, t)

lemma symm_ten4 (hf : Fam f f') (hg : Fam g g') {C : ℕ → ℕ → ℕ → ℕ → ℝ} (h1 : ∀ i j, C i j = C j i)
    (h3 : ∀ i j k l, C i j k l = C i j l k) : Symm (ten4 n m m f f g g C) := by
  have := hf.smooth
  --> this : ∀ (i : ℕ), ContDiff ℝ (↑⊤) (f i)
  have := hg.smooth
  --> this : ∀ (i : ℕ), ContDiff ℝ (↑⊤) (g i)
  refine ⟨by unfold ten4 ten; fun_prop, fun u s y => ?_, fun x v t => ?_, by simp [ten4, ten, hf.refl],
    by simp [ten4, ten, hg.refl]⟩
  --> u s : ℝ;  y : ℝ × ℝ  ⊢ ten4 n m m f f g g C ((u, s), y) = ten4 n m m f f g g C ((s, u), y)
  · rw [ten4, ten_swap, ten4]; congr; ext i j; /-> i j : ℕ  ⊢ ten m m g g (C j i) ((u, s), y).2.1 ((u, s), y).2.2 = ten m m g g (C i j) ((s, u), y).2.1 ((s, u), y).2.2 -/ rw [h1]
  --> x : ℝ × ℝ;  v t : ℝ  ⊢ ten4 n m m f f g g C (x, v, t) = ten4 n m m f f g g C (x, t, v)
  · rw [ten4, ten4]; congr; ext i j; rw [ten_swap]; congr; ext k l; /-> i j k l : ℕ  ⊢ C i j l k = C i j k l -/ exact h3 ..

lemma D_ten4 (hf : Fam f f') (hg : Fam g g') (C p) :
    D1 (ten4 n m m f f g g C) p = ten4 n m m f' f g g C p ∧
    D2 (ten4 n m m f f g g C) p = ten4 n m m f f' g g C p ∧
    D3 (ten4 n m m f f g g C) p = ten4 n m m f f g' g C p ∧
    D4 (ten4 n m m f f g g C) p = ten4 n m m f f g g' C p := by
  simp only [D1, D2, D3, D4, ten4, ten]
  refine ⟨?_, ?_, ?_, ?_⟩ <;> refine HasDerivAt.deriv (.fun_sum fun i _ => .fun_sum fun j _ => ?_)
  --> i : ℕ;  x✝¹ : i ∈ range n;  j : ℕ;  x✝ : j ∈ range n
  --> ⊢ HasDerivAt (fun x => (∑ x ∈ range m, ∑ x_1 ∈ range m, C i j x x_1 * (g x p.2.1 * g x_1 p.2.2)) * (f i x * f j p.1.2)) ((∑ i_1 ∈ range m, ∑ j_1 ∈ range m, C i j i_1 j_1 * (g i_1 p.2.1 * g j_1 p.2.2)) * (f' i p.1.1 * f j p.1.2)) p.1.1
  · exact ((hf.der _ _).mul_const _).const_mul _
  --> i : ℕ;  x✝¹ : i ∈ range n;  j : ℕ;  x✝ : j ∈ range n
  --> ⊢ HasDerivAt (fun x => (∑ x ∈ range m, ∑ x_1 ∈ range m, C i j x x_1 * (g x p.2.1 * g x_1 p.2.2)) * (f i p.1.1 * f j x)) ((∑ i_1 ∈ range m, ∑ j_1 ∈ range m, C i j i_1 j_1 * (g i_1 p.2.1 * g j_1 p.2.2)) * (f i p.1.1 * f' j p.1.2)) p.1.2
  · exact ((hf.der _ _).const_mul _).const_mul _
  --> i : ℕ;  x✝¹ : i ∈ range n;  j : ℕ;  x✝ : j ∈ range n
  --> ⊢ HasDerivAt (fun x => (∑ x_1 ∈ range m, ∑ x_2 ∈ range m, C i j x_1 x_2 * (g x_1 x * g x_2 p.2.2)) * (f i p.1.1 * f j p.1.2)) ((∑ i_1 ∈ range m, ∑ j_1 ∈ range m, C i j i_1 j_1 * (g' i_1 p.2.1 * g j_1 p.2.2)) * (f i p.1.1 * f j p.1.2)) p.2.1
  · exact .mul_const (.fun_sum fun k _ => .fun_sum fun l _ => ((hg.der _ _).mul_const _).const_mul _) _
  --> i : ℕ;  x✝¹ : i ∈ range n;  j : ℕ;  x✝ : j ∈ range n
  --> ⊢ HasDerivAt (fun x => (∑ x_1 ∈ range m, ∑ x_2 ∈ range m, C i j x_1 x_2 * (g x_1 p.2.1 * g x_2 x)) * (f i p.1.1 * f j p.1.2)) ((∑ i_1 ∈ range m, ∑ j_1 ∈ range m, C i j i_1 j_1 * (g i_1 p.2.1 * g' j_1 p.2.2)) * (f i p.1.1 * f j p.1.2)) p.2.2
  · exact .mul_const (.fun_sum fun k _ => .fun_sum fun l _ => ((hg.der _ _).const_mul _).const_mul _) _

/-- The cheapest continuation of the boundary values `y` into the square. -/
def fill (n : ℕ) (mu : ℕ → ℝ) (a : ℝ) (y : ℕ → ℝ) (k l : ℕ) : ℝ :=
  if k = n then y l else if l = n then y k else (mu k * y l + mu l * y k) / (a + mu k + mu l)

lemma fill_symm (n mu a y k l) : fill n mu a y k l = fill n mu a y l k := by
  unfold fill; /-> ⊢ (if k = n then y l else if l = n then y k else (mu k * y l + mu l * y k) / (a + mu k + mu l)) = if l = n then y k else if k = n then y l else (mu l * y k + mu k * y l) / (a + mu l + mu k) -/ split_ifs <;> first | ring1 | simp_all

/-- Its energy. -/
def HU (n : ℕ) (mu s : ℕ → ℝ) (a : ℝ) (y : ℕ → ℝ) : ℝ :=
  a * ∑ k ∈ range (n + 1), ∑ l ∈ range (n + 1), (s k * s l * fill n mu a y k l) ^ 2 +
    2 * ∑ k ∈ range n, ∑ l ∈ range (n + 1), mu k * (s k * s l * (fill n mu a y k l - y l)) ^ 2

/-- A basis whose first `n` members vanish at 0, and in which a constant has the coefficients `s`. -/
structure Across (n : ℕ) (g g' : ℕ → ℝ → ℝ) (mu s : ℕ → ℝ) (ρ : ℝ) : Prop where
  fam : Fam g g'
  up : Bnd 1 (n + 1) g fun _ => 1
  low : Bnd (-1) (n + 1) g fun _ => ρ
  stiff : Bnd 1 n g' mu
  zero : ∀ k < n, g k 0 = 0
  flat : ∀ x, ∑ k ∈ range (n + 1), s k * g' k x = 0

variable {mu s lam : ℕ → ℝ} {ρ : ℝ}

def trial (m n : ℕ) (f g : ℕ → ℝ → ℝ) (mu s : ℕ → ℝ) (r : ℝ) (a : ℕ → ℕ → ℝ) (y : ℕ → ℕ → ℕ → ℝ) :=
  ten4 m (n + 1) (n + 1) f f g g fun i j k l => r * (s k * s l * fill n mu (a i j) (y i j) k l)

lemma Across.slope (Y : Across n g g' mu s ρ) (r a y v t) :
    ten (n + 1) (n + 1) g' g (fun k l => r * (s k * s l * fill n mu a y k l)) v t =
      ten n (n + 1) g' g (fun k l => r * (s k * s l * (fill n mu a y k l - y l))) v t := by
  have : ∀ k l, r * (s k * s l * fill n mu a y k l) * (g' k v * g l t) =
      r * (s k * s l * (fill n mu a y k l - y l)) * (g' k v * g l t) +
        s k * g' k v * (r * s l * y l * g l t) := by intros; /-> ⊢ r * (s k✝ * s l✝ * fill n mu a y k✝ l✝) * (g' k✝ v * g l✝ t) = r * (s k✝ * s l✝ * (fill n mu a y k✝ l✝ - y l✝)) * (g' k✝ v * g l✝ t) + s k✝ * g' k✝ v * (r * s l✝ * y l✝ * g l✝ t) -/ ring
  simp only [ten, this, sum_add_distrib, ← sum_mul_sum, Y.flat]
  --> ⊢ ∑ x ∈ range (n + 1), ∑ x_1 ∈ range (n + 1), r * (s x * s x_1 * (fill n mu a y x x_1 - y x_1)) * (g' x v * g x_1 t) + 0 * ∑ j ∈ range (n + 1), r * s j * y j * g j t = ∑ x ∈ range n, ∑ x_1 ∈ range (n + 1), r * (s x * s x_1 * (fill n mu a y x x_1 - y x_1)) * (g' x v * g x_1 t)
  rw [sum_range_succ]; /-> ⊢ … + ∑ x ∈ range (n + 1), r * (s n * s x * (fill n mu a y n x - y x)) * (g' n v * g x t) + 0 * ∑ j ∈ range (n + 1), r * s j * y j * g j t = ∑ x ∈ range n, ∑ x_1 ∈ range (n + 1), r * (s x * s x_1 * (fill n mu a y x x_1 - y x_1)) * (g' x v * g x_1 t) -/ simp [fill]

lemma Across.trace (Y : Across n g g' mu s ρ) (r a y u x t) :
    trial m n f g mu s r a y ((u, x), 0, t) = r * ∑ l ∈ range (n + 1), s n * s l * g n 0 * g l t *
      ∑ i ∈ range m, ∑ j ∈ range m, y i j l * (f i u * f j x) := by
  simp only [trial, ten4, ten, mul_sum]
  --> ⊢ ∑ x_1 ∈ range m, ∑ x_2 ∈ range m, (∑ x ∈ range (n + 1), ∑ x_3 ∈ range (n + 1), r * (s x * s x_3 * fill n mu (a x_1 x_2) (y x_1 x_2) x x_3) * (g x 0 * g x_3 t)) * (f x_1 u * f x_2 x) = ∑ x_1 ∈ range (n + 1), ∑ x_2 ∈ range m, ∑ i ∈ range m, r * (s n * s x_1 * g n 0 * g x_1 t * (y x_2 i x_1 * (f x_2 u * f i x)))
  conv_rhs => rw [sum_comm]
  --> ⊢ … = ∑ y_1 ∈ range m, ∑ x_1 ∈ range (n + 1), ∑ i ∈ range m, r * (s n * s x_1 * g n 0 * g x_1 t * (y y_1 i x_1 * (f y_1 u * f i x)))
  refine sum_congr rfl fun i _ => ?_
  --> i : ℕ;  x✝ : i ∈ range m
  --> ⊢ ∑ x_1 ∈ range m, (∑ x ∈ range (n + 1), ∑ x_2 ∈ range (n + 1), r * (s x * s x_2 * fill n mu (a i x_1) (y i x_1) x x_2) * (g x 0 * g x_2 t)) * (f i u * f x_1 x) = ∑ x_1 ∈ range (n + 1), ∑ i_1 ∈ range m, r * (s n * s x_1 * g n 0 * g x_1 t * (y i i_1 x_1 * (f i u * f i_1 x)))
  rw [sum_comm]; refine sum_congr rfl fun j _ => ?_
  --> j : ℕ;  x✝ : j ∈ range m
  --> ⊢ (∑ x ∈ range (n + 1), ∑ x_1 ∈ range (n + 1), r * (s x * s x_1 * fill n mu (a i j) (y i j) x x_1) * (g x 0 * g x_1 t)) * (f i u * f j x) = ∑ x_1 ∈ range (n + 1), r * (s n * s x_1 * g n 0 * g x_1 t * (y i j x_1 * (f i u * f j x)))
  rw [sum_range_succ, sum_eq_zero fun k hk => by simp [Y.zero k (mem_range.1 hk)], zero_add, sum_mul]
  --> ⊢ ∑ i_1 ∈ range (n + 1), r * (s n * s i_1 * fill n mu (a i j) (y i j) n i_1) * (g n 0 * g i_1 t) * (f i u * f j x) = …
  exact sum_congr rfl fun l _ => by simp only [fill, if_true]; /-> l : ℕ;  x✝ : l ∈ range (n + 1)  ⊢ r * (s n * s l * y i j l) * (g n 0 * g l t) * (f i u * f j x) = r * (s n * s l * g n 0 * g l t * (y i j l * (f i u * f j x))) -/ ring

lemma Across.energy (Y : Across n g g' mu s ρ) (hf : Fam f f') (up : Bnd 1 m f fun _ => 1)
    (low : Bnd (-1) m f fun _ => ρ) (st : Bnd 1 m f' lam) {c E : ℝ} (c0 : 0 ≤ c) (E0 : 0 ≤ E) (r y) :
    J4 (dens c E (trial m n f g mu s r (fun i j => c * (lam i + lam j) - E * ρ ^ 4) y)) ≤
      r ^ 2 * ∑ i ∈ range m, ∑ j ∈ range m, HU n mu s (c * (lam i + lam j) - E * ρ ^ 4) (y i j) := by
  have := hf.cont; have := hf.cont'; have := Y.fam.cont; have := Y.fam.cont'
  --> this✝² : ∀ (i : ℕ), Continuous (f i);  this✝¹ : ∀ (i : ℕ), Continuous (f' i)
  --> this✝ : ∀ (i : ℕ), Continuous (g i);  this : ∀ (i : ℕ), Continuous (g' i)
  obtain ⟨a, ha⟩ : ∃ a : ℕ → ℕ → ℝ, ∀ i j, c * (lam i + lam j) - E * ρ ^ 4 = a i j := ⟨_, fun _ _ => rfl⟩
  simp only [ha]
  --> ⊢ J4 (dens c E (trial m n f g mu s r (fun i j => a i j) y)) ≤ r ^ 2 * ∑ x ∈ range m, ∑ x_1 ∈ range m, HU n mu s (a x x_1) (y x x_1)
  let C := fun i j k l => r * (s k * s l * fill n mu (a i j) (y i j) k l)
  let C' := fun i j k l => r * (s k * s l * (fill n mu (a i j) (y i j) k l - y i j l))
  have h1 := mul_le_mul_of_nonneg_left (st.four up Y.up Y.up C) c0
  --> h1 : c * (1 * J4 fun p => ten4 m (n + 1) (n + 1) f' f g g C p ^ 2) ≤ c * (1 * ∑ i ∈ range m, ∑ j ∈ range m, lam i * 1 * ∑ k ∈ range (n + 1), ∑ l ∈ range (n + 1), 1 * 1 * C i j k l ^ 2)
  have h2 := mul_le_mul_of_nonneg_left (up.four st Y.up Y.up C) c0
  --> h2 : c * (1 * J4 fun p => ten4 m (n + 1) (n + 1) f f' g g C p ^ 2) ≤ c * (1 * ∑ i ∈ range m, ∑ j ∈ range m, 1 * lam j * ∑ k ∈ range (n + 1), ∑ l ∈ range (n + 1), 1 * 1 * C i j k l ^ 2)
  have h3 := up.four up Y.stiff Y.up C'
  --> h3 : (1 * J4 fun p => ten4 m n (n + 1) f f g' g C' p ^ 2) ≤ 1 * ∑ i ∈ range m, ∑ j ∈ range m, 1 * 1 * ∑ k ∈ range n, ∑ l ∈ range (n + 1), mu k * 1 * C' i j k l ^ 2
  have h4 := up.four up Y.up Y.stiff fun i j k l => C' i j l k
  --> h4 : (1 * J4 fun p => ten4 m (n + 1) n f f g g' (fun i j k l => C' i j l k) p ^ 2) ≤ 1 * ∑ i ∈ range m, ∑ j ∈ range m, 1 * 1 * ∑ k ∈ range (n + 1), ∑ l ∈ range n, 1 * mu l * C' i j l k ^ 2
  have h0 := mul_le_mul_of_nonneg_left (low.four low Y.low Y.low C) E0
  --> h0 : E * (-1 * J4 fun p => ten4 m (n + 1) (n + 1) f f g g C p ^ 2) ≤ E * (-1 * ∑ i ∈ range m, ∑ j ∈ range m, ρ * ρ * ∑ k ∈ range (n + 1), ∑ l ∈ range (n + 1), ρ * ρ * C i j k l ^ 2)
  have e : dens c E (trial m n f g mu s r a y) = fun p =>
      c * (ten4 m (n + 1) (n + 1) f' f g g C p ^ 2 + ten4 m (n + 1) (n + 1) f f' g g C p ^ 2) +
      (ten4 m n (n + 1) f f g' g C' p ^ 2 + ten4 m (n + 1) n f f g g' (fun i j k l => C' i j l k) p ^ 2) -
      E * ten4 m (n + 1) (n + 1) f f g g C p ^ 2 := by
    ext p
    --> p : X4  ⊢ dens c E (trial m n f g mu s r a y) p = …
    simp only [dens, trial, D_ten4 hf Y.fam]
    congr 4
    --> ⊢ ten4 m (n + 1) (n + 1) f f g' g (fun i j k l => r * (s k * s l * fill n mu (a i j) (y i j) k l)) p = ten4 m n (n + 1) f f g' g C' p
    · simp only [ten4, Y.slope, C']
    --> ⊢ ten4 m (n + 1) (n + 1) f f g g' (fun i j k l => r * (s k * s l * fill n mu (a i j) (y i j) k l)) p = …
    · rw [ten4, ten4]; congr; ext i j
      --> i j : ℕ
      --> ⊢ ten (n + 1) (n + 1) g g' (fun k l => …) p.2.1 p.2.2 = ten (n + 1) n g g' (fun k l => C' i j l k) p.2.1 p.2.2
      rw [ten_swap, ten_swap (m := n), ← Y.slope]; congr; ext k l; rw [fill_symm]; /-> k l : ℕ  ⊢ r * (s l * s k * fill n mu (a i j) (y i j) k l) = r * (s k * s l * fill n mu (a i j) (y i j) k l) -/ ring
  refine le_trans (le_of_eq ?_) ((add_le_add (add_le_add (add_le_add h1 h2) (add_le_add h3 h4)) h0).trans
    (le_of_eq ?_))
  --> ⊢ … = c * (1 * J4 fun p => ten4 m (n + 1) (n + 1) f' f g g C p ^ 2) + c * (1 * J4 fun p => ten4 m (n + 1) (n + 1) f f' g g C p ^ 2) + ((1 * J4 fun p => ten4 m n (n + 1) f f g' g C' p ^ 2) + 1 * J4 fun p => ten4 m (n + 1) n f f g g' (fun i j k l => C' i j l k) p ^ 2) + E * (-1 * J4 fun p => ten4 m (n + 1) (n + 1) f f g g C p ^ 2)
  · simp only [e, J4, ten4, ten]; jlin; ring
  · simp only [mul_sum (range m), ← sum_add_distrib (s := range m)]
    refine sum_congr rfl fun i _ => sum_congr rfl fun j _ => ?_
    --> i : ℕ;  x✝¹ : i ∈ range m;  j : ℕ;  x✝ : j ∈ range m  ⊢ (long)
    rw [sum_comm (t := range n)]
    simp only [C, C', HU, mul_pow r, one_mul, mul_one, mul_left_comm (mu _) (r ^ 2), ← mul_sum]
    have := ha i j
    --> this : c * (lam i + lam j) - E * ρ ^ 4 = a i j  ⊢ (long)
    generalize a i j = b at *
    --> b : ℝ;  this : c * (lam i + lam j) - E * ρ ^ 4 = b  ⊢ (long)
    linear_combination r ^ 2 * (∑ k ∈ range (n + 1), ∑ l ∈ range (n + 1),
      (s k * s l * fill n mu b (y i j) k l) ^ 2) * this

lemma Bnd.fewer (b : Bnd σ (n + 1) f A) : Bnd σ n f A := by
  refine ⟨b.cont, fun i _ => b.pos i (by omega), fun c => ?_⟩
  --> c : ℕ → ℝ  ⊢ (σ * J fun x => (∑ i ∈ range n, c i * f i x) ^ 2) ≤ σ * ∑ i ∈ range n, A i * c i ^ 2
  have := b.le fun i => if i ∈ range n then c i else 0
  --> this : (σ * J fun x => (∑ i ∈ range (n + 1), (if i ∈ range n then c i else 0) * f i x) ^ 2) ≤ σ * ∑ i ∈ range (n + 1), A i * (if i ∈ range n then c i else 0) ^ 2
  simpa +contextual only [sum_range_succ, if_true, notMem_range_self, if_false, zero_mul, add_zero,
    zero_pow two_ne_zero, mul_zero] using this

def CubeUpper (c cs sn E : ℝ) : Prop :=
  ∃ FD FN : X4 → ℝ, Symm FD ∧ Symm FN ∧ (∀ s y, FD ((0, s), y) = 0) ∧
    (∀ u s t, cs * FD ((u, s), 0, t) + sn * FN ((u, s), 0, t) = 0) ∧
    J4 (dens c E FD) + J4 (dens c E FN) < 0

theorem cube_upper (Y : Across n g g' mu s ρ) (hf : Fam f f') (up : Bnd 1 m f fun _ => 1)
    (low : Bnd (-1) m f fun _ => ρ) (st : Bnd 1 m f' lam) {c cs sn E : ℝ} (c0 : 0 ≤ c) (E0 : 0 ≤ E)
    {yD yN : ℕ → ℕ → ℕ → ℝ} (sD : ∀ i j, yD i j = yD j i) (sN : ∀ i j, yN i j = yN j i)
    (same : ∀ l u s, ∑ i ∈ range n, ∑ j ∈ range n, yD i j l * (g i u * g j s) =
      ∑ i ∈ range m, ∑ j ∈ range m, yN i j l * (f i u * f j s))
    (neg : cs ^ 2 * ∑ i ∈ range m, ∑ j ∈ range m, HU n mu s (c * (lam i + lam j) - E * ρ ^ 4) (yN i j) +
      sn ^ 2 * ∑ i ∈ range n, ∑ j ∈ range n, HU n mu s (c * (mu i + mu j) - E * ρ ^ 4) (yD i j) < 0) :
    CubeUpper c cs sn E := by
  refine ⟨_, _, ?_, ?_, fun s y => ?_, fun u s t => ?_, (add_le_add
    (Y.energy Y.fam Y.up.fewer Y.low.fewer Y.stiff c0 E0 sn yD)
    (Y.energy hf up low st c0 E0 (-cs) yN)).trans_lt (by linarith)⟩
  --> ⊢ Symm (trial n n g g mu s sn (fun i j => c * (mu i + mu j) - E * ρ ^ 4) yD)
  · exact symm_ten4 Y.fam Y.fam (fun i j => by simp only [sD i, add_comm (mu i)])
      fun i j k l => by rw [fill_symm]; /-> i j k l : ℕ  ⊢ sn * (s k * s l * fill n mu (… i j) (yD i j) l k) = sn * (s l * s k * fill n mu ((fun i j => c * (mu i + mu j) - E * ρ ^ 4) i j) (yD i j) l k) -/ ring
  --> ⊢ Symm (trial m n f g mu s (-cs) (fun i j => c * (lam i + lam j) - E * ρ ^ 4) yN)
  · exact symm_ten4 hf Y.fam (fun i j => by simp only [sN i, add_comm (lam i)])
      fun i j k l => by rw [fill_symm]; /-> i j k l : ℕ  ⊢ -cs * (s k * s l * fill n mu (… i j) (yN i j) l k) = -cs * (s l * s k * fill n mu ((fun i j => c * (lam i + lam j) - E * ρ ^ 4) i j) (yN i j) l k) -/ ring
  --> Y : Across n g g' mu s✝ ρ
  --> neg : cs ^ 2 * ∑ i ∈ range m, ∑ j ∈ range m, HU n mu s✝ (c * (lam i + lam j) - E * ρ ^ 4) (yN i j) + sn ^ 2 * ∑ i ∈ range n, ∑ j ∈ range n, HU n mu s✝ (c * (mu i + mu j) - E * ρ ^ 4) (yD i j) < 0
  --> s : ℝ;  y : ℝ × ℝ
  --> ⊢ trial n n g g mu s✝ sn (fun i j => c * (mu i + mu j) - E * ρ ^ 4) yD ((0, s), y) = 0
  · rw [trial, ten4, ten]; /-> ⊢ ∑ i ∈ range n, ∑ j ∈ range n, ten (n + 1) (n + 1) g g (fun k l => sn * (s✝ k * s✝ l * fill n mu (c * (mu i + mu j) - E * ρ ^ 4) (yD i j) k l)) ((0, s), y).2.1 ((0, s), y).2.2 * (g i ((0, s), y).1.1 * g j ((0, s), y).1.2) = 0 -/ exact sum_eq_zero fun i hi => by simp [Y.zero i (mem_range.1 hi)]
  --> Y : Across n g g' mu s✝ ρ
  --> neg : cs ^ 2 * ∑ i ∈ range m, ∑ j ∈ range m, HU n mu s✝ (c * (lam i + lam j) - E * ρ ^ 4) (yN i j) + sn ^ 2 * ∑ i ∈ range n, ∑ j ∈ range n, HU n mu s✝ (c * (mu i + mu j) - E * ρ ^ 4) (yD i j) < 0
  --> u s t : ℝ
  --> ⊢ cs * trial n n g g mu s✝ sn (fun i j => c * (mu i + mu j) - E * ρ ^ 4) yD ((u, s), 0, t) + sn * trial m n f g mu s✝ (-cs) (fun i j => c * (lam i + lam j) - E * ρ ^ 4) yN ((u, s), 0, t) = 0
  · simp only [Y.trace, same]; /-> ⊢ cs * (sn * ∑ x ∈ range (n + 1), s✝ n * s✝ x * g n 0 * g x t * ∑ i ∈ range m, ∑ j ∈ range m, yN i j x * (f i u * f j s)) + sn * (-cs * ∑ x ∈ range (n + 1), s✝ n * s✝ x * g n 0 * g x t * ∑ i ∈ range m, ∑ j ∈ range m, yN i j x * (f i u * f j s)) = 0 -/ ring

end Anyon
end

/-! # From two anyons in a box to the four-dimensional cube -/
noncomputable section
namespace Anyon
open Finset MeasureTheory Filter Topology

abbrev Cfg := Fin 2 → Space

def unit (i k : Fin 2) : Cfg := Pi.single i (EuclideanSpace.single k 1)

def cfg (p : X4) : Cfg :=
  (aspect * (p.1.2 + p.1.1) / 2) • unit 0 0 + ((p.2.2 + p.2.1) / 2) • unit 0 1 +
    (aspect * (p.1.2 - p.1.1) / 2) • unit 1 0 + ((p.2.2 - p.2.1) / 2) • unit 1 1

@[simp] lemma cfg00 (p) : cfg p 0 0 = aspect * (p.1.2 + p.1.1) / 2 := by simp [cfg, unit]
@[simp] lemma cfg01 (p) : cfg p 0 1 = (p.2.2 + p.2.1) / 2 := by simp [cfg, unit]
@[simp] lemma cfg10 (p) : cfg p 1 0 = aspect * (p.1.2 - p.1.1) / 2 := by simp [cfg, unit]
@[simp] lemma cfg11 (p) : cfg p 1 1 = (p.2.2 - p.2.1) / 2 := by simp [cfg, unit]

@[fun_prop] lemma contDiff_cfg {n} : ContDiff ℝ n cfg := by unfold cfg; /-> ⊢ ContDiff ℝ n fun p => (aspect * (p.1.2 + p.1.1) / 2) • unit 0 0 + ((p.2.2 + p.2.1) / 2) • unit 0 1 + (aspect * (p.1.2 - p.1.1) / 2) • unit 1 0 + ((p.2.2 - p.2.1) / 2) • unit 1 1 -/ fun_prop
@[fun_prop] lemma continuous_cfg : Continuous cfg := by unfold cfg; /-> ⊢ Continuous fun p => (aspect * (p.1.2 + p.1.1) / 2) • unit 0 0 + ((p.2.2 + p.2.1) / 2) • unit 0 1 + (aspect * (p.1.2 - p.1.1) / 2) • unit 1 0 + ((p.2.2 - p.2.1) / 2) • unit 1 1 -/ fun_prop

lemma cfg_ext {x y : Cfg} (h1 : x 0 0 = y 0 0) (h2 : x 0 1 = y 0 1) (h3 : x 1 0 = y 1 0)
    (h4 : x 1 1 = y 1 1) : x = y := by
  ext i k; /-> i k : Fin 2  ⊢ (x i).ofLp k = (y i).ofLp k -/ fin_cases i <;> fin_cases k <;> assumption

def coords (x : Cfg) : X4 :=
  (((x 0 0 - x 1 0) / aspect, (x 0 0 + x 1 0) / aspect), x 0 1 - x 1 1, x 0 1 + x 1 1)

def cfgEquiv (hL : 0 < aspect) : X4 ≃L[ℝ] Cfg := LinearEquiv.toContinuousLinearEquiv
  { toFun := cfg, invFun := coords
    map_add' := fun p q => by apply cfg_ext <;> simp <;> ring
    map_smul' := fun p q => by apply cfg_ext <;> simp <;> ring
    left_inv := fun p => by ext <;> simp [coords] <;> field_simp <;> ring
    right_inv := fun p => by apply cfg_ext <;> simp [coords] <;> field_simp <;> ring }

def Dia : Set (ℝ × ℝ) := {p | p.2 ∈ Set.Icc 0 2 ∧ p.1 ∈ Set.Icc (-min p.2 (2 - p.2)) (min p.2 (2 - p.2))}

lemma dia_compact : IsCompact Dia := by
  refine (isCompact_Icc (a := ((-2, 0) : ℝ × ℝ)) (b := (2, 2))).of_isClosed_subset ?_ fun p hp => ?_
  --> ⊢ IsClosed Dia
  · simp only [Dia, Set.mem_Icc]
    --> ⊢ IsClosed {p | (0 ≤ p.2 ∧ p.2 ≤ 2) ∧ -min p.2 (2 - p.2) ≤ p.1 ∧ p.1 ≤ min p.2 (2 - p.2)}
    refine .and (.and ?_ ?_) (.and ?_ ?_) <;> exact isClosed_le (by fun_prop) (by fun_prop)
  --> p : ℝ × ℝ;  hp : p ∈ Dia  ⊢ p ∈ Set.Icc (-2, 0) (2, 2)
  · simp only [Dia, Set.mem_ofPred_eq, Set.mem_Icc, Prod.le_def] at *; /-> hp : (0 ≤ p.2 ∧ p.2 ≤ 2) ∧ -min p.2 (2 - p.2) ≤ p.1 ∧ p.1 ≤ min p.2 (2 - p.2)  ⊢ (-2 ≤ p.1 ∧ 0 ≤ p.2) ∧ p.1 ≤ 2 ∧ p.2 ≤ 2 -/ grind

def sg (a : ℕ) : ℝ := (-1) ^ a
def Sign (a : ℝ) : Prop := a = 1 ∨ a = -1
lemma sign_sg (a) : Sign (sg a) := neg_one_pow_eq_or ℝ a

lemma dia_integral {G : ℝ × ℝ → ℝ} (hG : Continuous G) : ∫ p in Dia, G p =
    1 / 2 * J fun s => J fun u => ∑ b ∈ range 2, ∑ a ∈ range 2,
      G (sg a * min u s, 1 + sg b * (max u s - 1)) := by
  rw [JJ_fold (G := fun u s => ∑ b ∈ range 2, ∑ a ∈ range 2, G (sg a * u, 1 + sg b * (s - 1))) (by fun_prop)]
  --> ⊢ ∫ (p : ℝ × ℝ) in Dia, G p = 1 / 2 * (2 * Tri fun u s => ∑ b ∈ range 2, ∑ a ∈ range 2, G (sg a * u, 1 + sg b * (s - 1)))
  let H := fun s : ℝ => ∫ u in (0:ℝ)..min s (2 - s), G (u, s) + G (-u, s)
  have cH : Continuous H := by fun_prop
  have m := dia_compact.measurableSet
  --> m : MeasurableSet Dia
  have e : ∀ s, ∫ u, Dia.indicator G (u, s) = (Set.Icc 0 2).indicator H s := fun s => by
    --> s : ℝ  ⊢ ∫ (u : ℝ), Dia.indicator G (u, s) = (Set.Icc 0 2).indicator H s
    by_cases h : s ∈ Set.Icc 0 2
    --> h : s ∈ Set.Icc 0 2
    · have : 0 ≤ min s (2 - s) := le_min h.1 (sub_nonneg.2 h.2)
      simp only [Set.indicator_of_mem h, H]
      --> ⊢ ∫ (u : ℝ), Dia.indicator G (u, s) = ∫ (u : ℝ) in 0..min s (2 - s), G (u, s) + G (-u, s)
      rw [intervalIntegral.integral_add, intervalIntegral.integral_comp_neg (fun u => G (u, s)), neg_zero,
        add_comm, intervalIntegral.integral_add_adjacent_intervals,
        intervalIntegral.integral_of_le (by linarith), ← integral_Icc_eq_integral_Ioc,
        ← integral_indicator measurableSet_Icc]
      --> ⊢ ∫ (u : ℝ), Dia.indicator G (u, s) = ∫ (x : ℝ), (Set.Icc (-min s (2 - s)) (min s (2 - s))).indicator (fun t => G (t, s)) x ∂volume
      · congr; ext u; /-> u : ℝ  ⊢ Dia.indicator G (u, s) = (Set.Icc (-min s (2 - s)) (min s (2 - s))).indicator (fun t => G (t, s)) u -/ simp only [Set.indicator, Dia, Set.mem_ofPred_eq, h, true_and]
      --> ⊢ IntervalIntegrable (fun x => G (x, s)) volume (-min s (2 - s)) 0
      all_goals exact Continuous.intervalIntegrable (by fun_prop) _ _
    --> h : s ∉ Set.Icc 0 2
    · simp only [Set.indicator, Dia, Set.mem_ofPred_eq, h, false_and, if_false, integral_zero]
  rw [← integral_indicator m, Measure.volume_eq_prod, integral_prod_symm _
    ((hG.continuousOn.integrableOn_compact dia_compact).integrable_indicator m)]
  --> ⊢ ∫ (y : ℝ), ∫ (x : ℝ), Dia.indicator G (x, y) ∂volume ∂volume = …
  simp only [e]
  --> ⊢ ∫ (y : ℝ), (Set.Icc 0 2).indicator H y ∂volume = …
  have r : ∫ s in (1:ℝ)..2, H s = J fun s => H (2 - s) := by
    rw [J, intervalIntegral.integral_comp_sub_left]; /-> ⊢ ∫ (s : ℝ) in 1..2, H s = ∫ (x : ℝ) in 2 - 1..2 - 0, H x -/ norm_num
  rw [integral_indicator measurableSet_Icc, integral_Icc_eq_integral_Ioc,
    ← intervalIntegral.integral_of_le zero_le_two, ← intervalIntegral.integral_add_adjacent_intervals
    (cH.intervalIntegrable 0 1) (cH.intervalIntegrable 1 2), r, ← J, ← J_add cH (by fun_prop),
    ← mul_assoc, one_div_mul_cancel two_ne_zero, one_mul]
  --> ⊢ (J fun x => H x + H (2 - x)) = Tri fun u s => ∑ b ∈ range 2, ∑ a ∈ range 2, G (sg a * u, 1 + sg b * (s - 1))
  refine J_congr fun s hs => ?_
  --> s : ℝ;  hs : s ∈ Set.Ioc 0 1  ⊢ H s + H (2 - s) = ∫ (u : ℝ) in 0..s, (fun u s => …) u s
  have : s ≤ 2 - s := by linarith [hs.2]
  simp only [H, sub_sub_cancel, min_eq_left this, min_eq_right this]
  --> ⊢ (∫ (u : ℝ) in 0..s, G (u, s) + G (-u, s)) + ∫ (u : ℝ) in 0..s, G (u, 2 - s) + G (-u, 2 - s) = ∫ (u : ℝ) in 0..s, …
  rw [← intervalIntegral.integral_add]
  --> ⊢ ∫ (x : ℝ) in 0..s, G (x, s) + G (-x, s) + (G (x, 2 - s) + G (-x, 2 - s)) = …
  · congr; ext u; /-> u : ℝ  ⊢ G (u, s) + G (-u, s) + (G (u, 2 - s) + G (-u, 2 - s)) = … -/ simp [sum_range_succ, sg, show 1 + (1 - s) = 2 - s by ring]
  --> ⊢ IntervalIntegrable (fun u => G (u, s) + G (-u, s)) volume 0 s
  all_goals exact Continuous.intervalIntegrable (by fun_prop) _ _

def flip4 (a b c d : ℝ) (p : X4) : X4 := ((a * p.1.1, 1 + b * (p.1.2 - 1)), c * p.2.1, 1 + d * (p.2.2 - 1))

@[fun_prop] lemma contDiff_flip4 {n a b c d} : ContDiff ℝ n (flip4 a b c d) := by unfold flip4; /-> ⊢ ContDiff ℝ n fun p => ((a * p.1.1, 1 + b * (p.1.2 - 1)), c * p.2.1, 1 + d * (p.2.2 - 1)) -/ fun_prop
@[fun_prop] lemma continuous_flip4 {a b c d} : Continuous (flip4 a b c d) := by unfold flip4; /-> ⊢ Continuous fun p => ((a * p.1.1, 1 + b * (p.1.2 - 1)), c * p.2.1, 1 + d * (p.2.2 - 1)) -/ fun_prop

lemma box_integral (hL : 0 < aspect) {G : Cfg → ℝ} (hG : Continuous G) : ∃ k > 0, ∫ x in box, G x =
    k * ∑ d ∈ range 2, ∑ c ∈ range 2, ∑ b ∈ range 2, ∑ a ∈ range 2,
      J4 fun p => G (cfg (flip4 (sg a) (sg b) (sg c) (sg d) (fold p))) := by
  let e := cfgEquiv hL
  have : (volume : Measure (ℝ × ℝ)).IsAddHaarMeasure := Measure.prod.instIsAddHaarMeasure _ _
  have : (volume : Measure X4).IsAddHaarMeasure := Measure.prod.instIsAddHaarMeasure _ _
  obtain ⟨k, k0, hk⟩ : ∃ k : NNReal, 0 < k ∧ (volume : Measure Cfg) = k • Measure.map e volume :=
    ⟨_, Measure.addHaarScalarFactor_pos_of_isAddHaarMeasure _ _, Measure.isAddLeftInvariant_eq_smul _ _⟩
  have pre : e ⁻¹' box = Dia ×ˢ Dia := by
    ext p
    --> p : X4  ⊢ p ∈ ⇑e ⁻¹' _root_.box ↔ p ∈ Dia ×ˢ Dia
    have h : ∀ x, aspect * x / 2 ∈ Set.Icc 0 aspect ↔ 0 ≤ x ∧ x ≤ 2 := fun x => by
      --> x : ℝ  ⊢ aspect * x / 2 ∈ Set.Icc 0 aspect ↔ 0 ≤ x ∧ x ≤ 2
      refine and_congr ⟨?_, ?_⟩ ⟨?_, ?_⟩ <;> intro _ <;> nlinarith
    change (∀ i, cfg p i 0 ∈ _ ∧ cfg p i 1 ∈ _) ↔ _
    --> ⊢ (∀ (i : Fin 2), (cfg p i).ofLp 0 ∈ Set.Icc 0 aspect ∧ (cfg p i).ofLp 1 ∈ Set.Icc 0 1) ↔ p ∈ Dia ×ˢ Dia
    simp only [Fin.forall_fin_two, cfg00, cfg01, cfg10, cfg11, h]
    --> ⊢ ((0 ≤ p.1.2 + p.1.1 ∧ p.1.2 + p.1.1 ≤ 2) ∧ (p.2.2 + p.2.1) / 2 ∈ Set.Icc 0 1) ∧ (0 ≤ p.1.2 - p.1.1 ∧ p.1.2 - p.1.1 ≤ 2) ∧ (p.2.2 - p.2.1) / 2 ∈ Set.Icc 0 1 ↔ p ∈ Dia ×ˢ Dia
    have d : ∀ u s : ℝ, (u, s) ∈ Dia ↔ (0 ≤ s + u ∧ s + u ≤ 2) ∧ 0 ≤ s - u ∧ s - u ≤ 2 := by
      clear * -; simp only [Dia, Set.mem_ofPred_eq, Set.mem_Icc]; /-> ⊢ ∀ (u s : ℝ), (0 ≤ s ∧ s ≤ 2) ∧ -min s (2 - s) ≤ u ∧ u ≤ min s (2 - s) ↔ … -/ grind
    have i : ∀ x : ℝ, x / 2 ∈ Set.Icc 0 1 ↔ 0 ≤ x ∧ x ≤ 2 := by clear * -; simp only [Set.mem_Icc]; /-> ⊢ ∀ (x : ℝ), 0 ≤ x / 2 ∧ x / 2 ≤ 1 ↔ 0 ≤ x ∧ x ≤ 2 -/ grind
    rw [Set.mem_prod, d p.1.1 p.1.2, d p.2.1 p.2.2, i, i, and_and_and_comm]
  refine ⟨k / 4, by positivity, ?_⟩
  --> ⊢ … = ↑k / 4 * …
  have me : MeasurableEmbedding e := e.toHomeomorph.measurableEmbedding
  rw [hk, Measure.restrict_smul, integral_smul_nnreal_measure, me.setIntegral_map, pre]
  --> ⊢ k • ∫ (x : X4) in Dia ×ˢ Dia, G (e x) ∂volume = …
  change k * ∫ p in Dia ×ˢ Dia, G (cfg p) ∂(volume.prod volume) = _
  --> ⊢ ↑k * ∫ (p : (ℝ × ℝ) × ℝ × ℝ) in Dia ×ˢ Dia, G (cfg p) ∂volume.prod volume = …
  rw [← Measure.prod_restrict, integral_prod_symm]
  --> ⊢ ↑k * ∫ (y : ℝ × ℝ) (x : ℝ × ℝ) in Dia, G (cfg (x, y)) = …
  · simp (disch := fun_prop) only [dia_integral]
    --> ⊢ ↑k * (1 / 2 * J fun s => J fun u => ∑ b ∈ range 2, ∑ a ∈ range 2, 1 / 2 * J fun s_1 => J fun u_1 => ∑ b_1 ∈ range 2, ∑ a_1 ∈ range 2, G (cfg ((sg a_1 * min u_1 s_1, 1 + sg b_1 * (max u_1 s_1 - 1)), sg a * min u s, 1 + sg b * (max u s - 1)))) = …
    jlin
    --> ⊢ ↑k * (1 / 2 * ∑ x ∈ range 2, ∑ x_1 ∈ range 2, 1 / 2 * ∑ x_2 ∈ range 2, ∑ i ∈ range 2, J fun x_3 => J fun x_4 => J fun x_5 => J fun x_6 => G (cfg ((sg i * min x_6 x_5, 1 + sg x_2 * (max x_6 x_5 - 1)), sg x_1 * min x_4 x_3, 1 + sg x * (max x_4 x_3 - 1)))) = …
    simp only [J4, flip4, fold, ← mul_sum]; ring
  --> ⊢ Integrable (fun p => G (cfg p)) ((volume.restrict Dia).prod (volume.restrict Dia))
  · rw [Measure.prod_restrict]
    --> ⊢ Integrable (fun p => G (cfg p)) ((volume.prod volume).restrict (Dia ×ˢ Dia))
    exact ContinuousOn.integrableOn_compact (dia_compact.prod dia_compact) (by fun_prop)

def excess (E : ℝ) (ψ : Cfg → ℂ) (x : Cfg) : ℝ := kinetic ψ x - E * ‖ψ x‖ ^ 2

lemma potential0 (x : Cfg) : vectorPotential x 0 =
    (statistics / ‖x 0 - x 1‖ ^ 2) • !₂[x 1 1 - x 0 1, x 0 0 - x 1 0] := by
  rw [vectorPotential, show ({0}ᶜ : Finset (Fin 2)) = {1} by decide, sum_singleton]
lemma potential1 (x : Cfg) : vectorPotential x 1 =
    (statistics / ‖x 0 - x 1‖ ^ 2) • !₂[x 0 1 - x 1 1, x 1 0 - x 0 0] := by
  rw [vectorPotential, show ({1}ᶜ : Finset (Fin 2)) = {0} by decide, sum_singleton, norm_sub_rev]

lemma vanish {ψ : Cfg → ℂ} (h : IsWavefunction ψ) {x : Cfg} (hx : x 0 = x 1) : ψ =ᶠ[𝓝 x] 0 :=
  notMem_tsupport_iff_eventuallyEq.1 fun m => absurd (h.2.2.2 x m hx) (by decide)

lemma continuous_kinetic {ψ : Cfg → ℂ} (h : IsWavefunction ψ) : Continuous (kinetic ψ) := by
  have c := h.1.continuous
  --> c : Continuous ψ
  have d : Continuous (fderiv ℝ ψ) := h.1.continuous_fderiv (by simp)
  refine continuous_finsetSum _ fun i _ => continuous_finsetSum _ fun k _ =>
    ((Continuous.fun_add (by fun_prop) (continuous_iff_continuousAt.2 fun x => ?_)).norm.pow 2).div_const 2
  --> i : Fin 2;  x✝¹ : i ∈ univ;  k : Fin 2;  x✝ : k ∈ univ;  x : Fin 2 → Space
  --> ⊢ ContinuousAt (fun a => ↑((vectorPotential a i).ofLp k) * ψ a) x
  by_cases hx : x 0 = x 1
  --> hx : x 0 = x 1
  · exact (continuousAt_const (y := (0:ℂ))).congr ((vanish h hx).mono fun y hy => by simp [hy])
  --> hx : ¬x 0 = x 1
  · have : ‖x 0 - x 1‖ ^ 2 ≠ 0 := by simpa [sub_eq_zero] using hx
    refine .mul (Complex.continuous_ofReal.continuousAt.comp ?_) c.continuousAt
    --> ⊢ ContinuousAt (fun a => (vectorPotential a i).ofLp k) x
    fin_cases i <;> fin_cases k <;> simp [potential0, potential1] <;> fun_prop (disch := assumption)

lemma claim_iff (hL : 0 < aspect) {ψ : Cfg → ℂ} (h : IsWavefunction ψ) (E : ℝ) :
    E * ∫ x in box, ‖ψ x‖ ^ 2 ≤ ∫ x in box, kinetic ψ x ↔
      0 ≤ ∑ d ∈ range 2, ∑ c ∈ range 2, ∑ b ∈ range 2, ∑ a ∈ range 2,
        J4 fun p => excess E ψ (cfg (flip4 (sg a) (sg b) (sg c) (sg d) (fold p))) := by
  have c := h.1.continuous
  --> c : Continuous ψ
  have ck := continuous_kinetic h
  --> ck : Continuous (kinetic ψ)
  obtain ⟨k, k0, e⟩ := box_integral hL (G := excess E ψ) (by unfold excess; /-> ⊢ Continuous fun x => kinetic ψ x - E * ‖ψ x‖ ^ 2 -/ fun_prop)
  --> k : ℝ;  k0 : k > 0
  --> e : ∫ (x : Fin 2 → Space) in _root_.box, excess E ψ x = k * ∑ d ∈ range 2, ∑ c ∈ range 2, ∑ b ∈ range 2, ∑ a ∈ range 2, J4 fun p => excess E ψ (cfg (flip4 (sg a) (sg b) (sg c) (sg d) (fold p)))
  rw [← mul_nonneg_iff_of_pos_left k0, ← e]
  --> ⊢ … ↔ 0 ≤ ∫ (x : Fin 2 → Space) in _root_.box, excess E ψ x
  unfold excess
  --> ⊢ … ↔ 0 ≤ ∫ (x : Fin 2 → Space) in _root_.box, kinetic ψ x - E * ‖ψ x‖ ^ 2
  rw [integral_sub, integral_const_mul, sub_nonneg]
  --> ⊢ Integrable (kinetic ψ) (volume.restrict _root_.box)
  all_goals
    refine (Continuous.integrable_of_hasCompactSupport (by fun_prop) (.intro h.2.1 fun x hx => ?_)).restrict
    simp [kinetic, image_eq_zero_of_notMem_tsupport hx, fderiv_of_notMem_tsupport ℝ hx]

def phase (x : ℝ) : ℂ := Complex.exp (x * Complex.I)

@[fun_prop] lemma contDiff_ofReal {n} : ContDiff ℝ n Complex.ofReal := Complex.ofRealCLM.contDiff
@[fun_prop] lemma contDiff_phase {n} : ContDiff ℝ n phase := by unfold phase; /-> ⊢ ContDiff ℝ n fun x => Complex.exp (↑x * Complex.I) -/ fun_prop
@[simp] lemma norm_phase (x) : ‖phase x‖ = 1 := Complex.norm_exp_ofReal_mul_I x
@[simp] lemma phase_re (x) : (phase x).re = Real.cos x := Complex.exp_ofReal_mul_I_re x
@[simp] lemma phase_im (x) : (phase x).im = Real.sin x := Complex.exp_ofReal_mul_I_im x
@[simp] lemma phase_zero : phase 0 = 1 := by simp [phase]
lemma phase_mul (x y) : phase x * phase y = phase (x + y) := by simp [phase, ← Complex.exp_add, add_mul]

def densC (c E : ℝ) (f : X4 → ℂ) (p : X4) : ℝ :=
  c * (‖D1 f p‖ ^ 2 + ‖D2 f p‖ ^ 2) + (‖D3 f p‖ ^ 2 + ‖D4 f p‖ ^ 2) - E * ‖f p‖ ^ 2

lemma gauge_path (hL : 0 < aspect) {ψ : Cfg → ℂ} (hψ : Differentiable ℝ ψ) {a b c d : ℝ} {f : X4 → ℂ}
    {u s v t : ℝ → ℝ} {u' s' v' t' x : ℝ} (du : HasDerivAt u u' x) (ds : HasDerivAt s s' x)
    (dv : HasDerivAt v v' x) (dt : HasDerivAt t t' x) (hu : 0 < u x)
    (hf : f =ᶠ[𝓝 ((u x, s x), v x, t x)] fun p =>
      phase (statistics * a * c * Real.arctan (p.2.1 / (aspect * p.1.1))) * ψ (cfg (flip4 a b c d p)))
    {X} (hX : X = cfg (flip4 a b c d ((u x, s x), v x, t x))) :
    ‖deriv (fun x => f ((u x, s x), v x, t x)) x‖ =
      ‖(statistics / ((aspect * u x) ^ 2 + v x ^ 2) * a * c * aspect * (u x * v' - v x * u') : ℝ)
        * Complex.I * ψ X +
        ((aspect * (b * s' + a * u') / 2) • fderiv ℝ ψ X (unit 0 0) +
          ((d * t' + c * v') / 2) • fderiv ℝ ψ X (unit 0 1) +
          (aspect * (b * s' - a * u') / 2) • fderiv ℝ ψ X (unit 1 0) +
          ((d * t' - c * v') / 2) • fderiv ℝ ψ X (unit 1 1))‖ := by
  have Du := du.const_mul a
  --> Du : HasDerivAt (fun y => a * u y) (a * u') x
  have Dv := dv.const_mul c
  --> Dv : HasDerivAt (fun y => c * v y) (c * v') x
  have Ds := ((ds.sub_const 1).const_mul b).const_add 1
  --> Ds : HasDerivAt (fun x => 1 + b * (s x - 1)) (b * s') x
  have Dt := ((dt.sub_const 1).const_mul d).const_add 1
  --> Dt : HasDerivAt (fun x => 1 + d * (t x - 1)) (d * t') x
  have DX := ((((((Ds.fun_add Du).const_mul aspect).div_const 2).smul_const (unit 0 0)).fun_add
    (((Dt.fun_add Dv).div_const 2).smul_const (unit 0 1))).fun_add
    ((((Ds.fun_sub Du).const_mul aspect).div_const 2).smul_const (unit 1 0))).fun_add
    (((Dt.fun_sub Dv).div_const 2).smul_const (unit 1 1))
  --> DX : HasDerivAt (fun i => (aspect * (1 + b * (s i - 1) + a * u i) / 2) • unit 0 0 + ((1 + d * (t i - 1) + c * v i) / 2) • unit 0 1 + (aspect * (1 + b * (s i - 1) - a * u i) / 2) • unit 1 0 + ((1 + d * (t i - 1) - c * v i) / 2) • unit 1 1) ((aspect * (b * s' + a * u') / 2) • unit 0 0 + ((d * t' + c * v') / 2) • unit 0 1 + (aspect * (b * s' - a * u') / 2) • unit 1 0 + ((d * t' - c * v') / 2) • unit 1 1) x
  have Dψ := (hψ X).hasFDerivAt.comp_hasDerivAt_of_eq x DX hX
  have Dθ : HasDerivAt (fun x => statistics * a * c * Real.arctan (v x / (aspect * u x)))
      (statistics / ((aspect * u x) ^ 2 + v x ^ 2) * a * c * aspect * (u x * v' - v x * u')) x :=
    ((dv.fun_div (du.const_mul aspect) (by positivity)).arctan.const_mul _).congr_deriv (by field_simp)
  have D := ((Dθ.ofReal_comp.mul_const Complex.I).cexp.fun_mul Dψ).congr_of_eventuallyEq
    (f₁ := fun x => f ((u x, s x), v x, t x))
    (((du.prodMk ds).prodMk (dv.prodMk dt)).continuousAt.eventually hf)
  rw [D.deriv, ← phase, mul_assoc (phase _), ← mul_add, norm_mul, norm_phase, one_mul]
  simp only [map_add, map_smul]
  subst hX; rfl

/-- In each quadrant of the relative position, the vector potential is a gradient. -/
lemma gauge (hL : 0 < aspect) {ψ : Cfg → ℂ} (hψ : Differentiable ℝ ψ) {a b c d : ℝ} (ha : Sign a)
    (hb : Sign b) (hc : Sign c) (hd : Sign d) {f : X4 → ℂ} {p : X4} (hu : 0 < p.1.1)
    (hf : f =ᶠ[𝓝 p] fun p =>
      phase (statistics * a * c * Real.arctan (p.2.1 / (aspect * p.1.1))) * ψ (cfg (flip4 a b c d p)))
    (E : ℝ) : excess E ψ (cfg (flip4 a b c d p)) = densC (1 / aspect ^ 2) E f p := by
  obtain ⟨⟨u, s⟩, v, t⟩ := p
  --> u s v t : ℝ;  hu : 0 < ((u, s), v, t).1.1;  hf : f =ᶠ[𝓝 ((u, s), v, t)] …
  --> ⊢ excess E ψ (cfg (flip4 a b c d ((u, s), v, t))) = densC (1 / aspect ^ 2) E f ((u, s), v, t)
  have K := fun x y : ℝ => hasDerivAt_const x y
  --> K : ∀ (x y : ℝ), HasDerivAt (fun x => y) 0 x
  have h1 := gauge_path hL hψ (hasDerivAt_id' u) (K u s) (K u v) (K u t) hu hf rfl
  have h2 := gauge_path hL hψ (K s u) (hasDerivAt_id' s) (K s v) (K s t) hu hf rfl
  have h3 := gauge_path hL hψ (K v u) (K v s) (hasDerivAt_id' v) (K v t) hu hf rfl
  have h4 := gauge_path hL hψ (K t u) (K t s) (K t v) (hasDerivAt_id' t) hu hf rfl
  have n : ‖cfg (flip4 a b c d ((u, s), v, t)) 0 - cfg (flip4 a b c d ((u, s), v, t)) 1‖ ^ 2 =
      (aspect * u) ^ 2 + v ^ 2 := by
    simp [EuclideanSpace.norm_sq_eq, flip4]
    --> ⊢ (aspect * (1 + b * (s - 1) + a * u) / 2 - aspect * (1 + b * (s - 1) - a * u) / 2) ^ 2 + ((1 + d * (t - 1) + c * v) / 2 - (1 + d * (t - 1) - c * v) / 2) ^ 2 = (aspect * u) ^ 2 + v ^ 2
    rcases ha with rfl | rfl <;> rcases hc with rfl | rfl <;> ring
  simp only [excess, densC, D1, D2, D3, D4, h1, h2, h3, h4, hf.eq_of_nhds, norm_mul, norm_phase, one_mul,
    kinetic, Fin.sum_univ_two, potential0, potential1, n, cfg00, cfg01, cfg10, cfg11, ← unit.eq_1]
  clear h1 h2 h3 h4 n hf
  generalize fderiv ℝ ψ _ = T
  --> T : Cfg →L[ℝ] ℂ  ⊢ (long)
  generalize ψ _ = z
  --> z : ℂ  ⊢ (long)
  generalize statistics / _ = r
  --> r : ℝ  ⊢ (long)
  generalize T (unit 0 0) = z1, T (unit 0 1) = z2, T (unit 1 0) = z3, T (unit 1 1) = z4
  --> z1 z2 z3 z4 : ℂ  ⊢ (long)
  simp [Complex.sq_norm, Complex.normSq_apply, flip4]
  field_simp
  rcases ha with rfl | rfl <;> rcases hb with rfl | rfl <;> rcases hc with rfl | rfl <;>
    rcases hd with rfl | rfl <;> ring

lemma J4_congr {F G : X4 → ℝ} (h : ∀ u s v t, u ∈ Set.Ioc (0:ℝ) 1 → s ∈ Set.Ioc (0:ℝ) 1 →
    v ∈ Set.Ioc (0:ℝ) 1 → t ∈ Set.Ioc (0:ℝ) 1 → F ((u, s), v, t) = G ((u, s), v, t)) :
    (J4 fun p => F (fold p)) = J4 fun p => G (fold p) :=
  J_congr fun _ ht => J_congr fun _ hv => J_congr fun _ hs => J_congr fun _ hu =>
    h _ _ _ _ (min_rec' _ hu hs) (max_rec' _ hu hs) (min_rec' _ hv ht) (max_rec' _ hv ht)

lemma J4_add {F G : X4 → ℝ} (hF : Continuous F) (hG : Continuous G) :
    J4 F + J4 G = J4 fun p => F p + G p := by unfold J4; /-> ⊢ ((J fun t => J fun v => J fun s => J fun u => F ((u, s), v, t)) + J fun t => J fun v => J fun s => J fun u => G ((u, s), v, t)) = J fun t => J fun v => J fun s => J fun u => (fun p => F p + G p) ((u, s), v, t) -/ jlin

/-- The polar angle in the first quadrant, continued smoothly to the punctured plane. -/
def angle (x y : ℝ) : ℝ :=
  Real.pi / 4 + Real.arctan ((y - x) / √((x + y) ^ 2 + expNegInvGlue (-(x * y))))

lemma angle_eq {x y : ℝ} (hx : 0 < x) (hy : 0 ≤ y) : angle x y = Real.arctan (y / x) := by
  rw [angle, expNegInvGlue.zero_of_nonpos (by nlinarith), add_zero, Real.sqrt_sq (by positivity),
    ← Real.arctan_one, Real.arctan_add (by rw [one_mul, div_lt_one (by positivity)]; /-> ⊢ y - x < x + y -/ linarith)]
  --> ⊢ Real.arctan ((1 + (y - x) / (x + y)) / (1 - 1 * ((y - x) / (x + y)))) = Real.arctan (y / x)
  congr 1
  --> ⊢ (1 + (y - x) / (x + y)) / (1 - 1 * ((y - x) / (x + y))) = y / x
  have : 1 - 1 * ((y - x) / (x + y)) = 2 * x / (x + y) := by field_simp; /-> ⊢ x + y - (y - x) = x * 2 -/ ring
  rw [this]; field_simp; /-> ⊢ x + y + (y - x) = y * 2 -/ ring

lemma angle_up {y : ℝ} (hy : 0 < y) : angle 0 y = Real.pi / 2 := by
  simp [angle, Real.sqrt_sq hy.le, hy.ne']; /-> ⊢ Real.pi / 4 + Real.pi / 4 = Real.pi / 2 -/ ring

lemma vanish_cfg {ψ : Cfg → ℂ} (h : IsWavefunction ψ) (a b c d s t) :
    ψ =ᶠ[𝓝 (cfg (flip4 a b c d ((0, s), 0, t)))] 0 :=
  vanish h (by ext k; /-> k : Fin 2  ⊢ (cfg (flip4 a b c d ((0, s), 0, t)) 0).ofLp k = (cfg (flip4 a b c d ((0, s), 0, t)) 1).ofLp k -/ fin_cases k <;> simp [flip4])

def lift (ψ : Cfg → ℂ) (a b c d : ℝ) (p : X4) : ℂ :=
  phase (statistics * a * c * angle (aspect * p.1.1) p.2.1) * ψ (cfg (flip4 a b c d p))

lemma contDiff_lift (hL : 0 < aspect) {ψ : Cfg → ℂ} (h : IsWavefunction ψ) (a b c d) :
    ContDiff ℝ 1 (lift ψ a b c d) := by
  have : ContDiff ℝ 1 ψ := h.1.of_le (by simp)
  refine contDiff_iff_contDiffAt.2 fun ⟨⟨u, s⟩, v, t⟩ => ?_
  --> x✝ : X4;  u s v t : ℝ  ⊢ ContDiffAt ℝ 1 (lift ψ a b c d) ((u, s), v, t)
  by_cases z : u = 0 ∧ v = 0
  --> z : u = 0 ∧ v = 0
  · obtain ⟨rfl, rfl⟩ := z
    --> ⊢ ContDiffAt ℝ 1 (lift ψ a b c d) ((0, s), 0, t)
    refine (contDiffAt_const (c := 0)).congr_of_eventuallyEq ?_
    --> ⊢ lift ψ a b c d =ᶠ[𝓝 ((0, s), 0, t)] fun x => 0
    filter_upwards [(continuous_cfg.comp continuous_flip4).continuousAt.eventually
      (vanish_cfg h a b c d s t)] with p hp
    --> p : X4;  hp : ψ ((cfg ∘ flip4 a b c d) p) = 0 ((cfg ∘ flip4 a b c d) p)  ⊢ lift ψ a b c d p = 0
    exact mul_eq_zero_of_right _ hp
  --> z : ¬(u = 0 ∧ v = 0)
  · have pos : 0 < (aspect * u + v) ^ 2 + expNegInvGlue (-(aspect * u * v)) := by
      by_cases e : aspect * u + v = 0
      --> e : aspect * u + v = 0
      · refine add_pos_of_nonneg_of_pos (sq_nonneg _) (expNegInvGlue.pos_of_pos ?_)
        --> ⊢ 0 < -(aspect * u * v)
        have : v ≠ 0 := fun hv => z ⟨by simpa [hv, hL.ne'] using e, hv⟩
        simpa [eq_neg_of_add_eq_zero_left e]
      --> e : ¬aspect * u + v = 0
      · exact add_pos_of_pos_of_nonneg (by positivity) (expNegInvGlue.nonneg _)
    have g : ContDiff ℝ 1 expNegInvGlue := expNegInvGlue.contDiff (n := 1)
    refine .mul (contDiff_phase.comp_contDiffAt _ (contDiffAt_const.mul (contDiffAt_const.add
      (Real.contDiff_arctan.comp_contDiffAt _ (.div (by fun_prop) (.sqrt (by fun_prop) pos.ne')
      (Real.sqrt_pos.2 pos).ne'))))) (by fun_prop)

lemma D_linear {V W : Type} [NormedAddCommGroup V] [NormedSpace ℝ V] [NormedAddCommGroup W]
    [NormedSpace ℝ W] (A B : V →L[ℝ] W) {f g : X4 → V} (hf : Differentiable ℝ f)
    (hg : Differentiable ℝ g) (p) :
    D1 (fun p => A (f p) + B (g p)) p = A (D1 f p) + B (D1 g p) ∧
    D2 (fun p => A (f p) + B (g p)) p = A (D2 f p) + B (D2 g p) ∧
    D3 (fun p => A (f p) + B (g p)) p = A (D3 f p) + B (D3 g p) ∧
    D4 (fun p => A (f p) + B (g p)) p = A (D4 f p) + B (D4 g p) := by
  obtain ⟨f1, f2, f3, f4⟩ := hasDeriv_D (hf p)
  --> f1 : HasDerivAt (fun x => f ((x, p.1.2), p.2.1, p.2.2)) (D1 f ((p.1.1, p.1.2), p.2.1, p.2.2)) p.1.1
  --> f2 : HasDerivAt (fun x => f ((p.1.1, x), p.2.1, p.2.2)) (D2 f ((p.1.1, p.1.2), p.2.1, p.2.2)) p.1.2
  --> f3 : HasDerivAt (fun x => f ((p.1.1, p.1.2), x, p.2.2)) (D3 f ((p.1.1, p.1.2), p.2.1, p.2.2)) p.2.1
  --> f4 : HasDerivAt (fun x => f ((p.1.1, p.1.2), p.2.1, x)) (D4 f ((p.1.1, p.1.2), p.2.1, p.2.2)) p.2.2
  obtain ⟨g1, g2, g3, g4⟩ := hasDeriv_D (hg p)
  --> g1 : HasDerivAt (fun x => g ((x, p.1.2), p.2.1, p.2.2)) (D1 g ((p.1.1, p.1.2), p.2.1, p.2.2)) p.1.1
  --> g2 : HasDerivAt (fun x => g ((p.1.1, x), p.2.1, p.2.2)) (D2 g ((p.1.1, p.1.2), p.2.1, p.2.2)) p.1.2
  --> g3 : HasDerivAt (fun x => g ((p.1.1, p.1.2), x, p.2.2)) (D3 g ((p.1.1, p.1.2), p.2.1, p.2.2)) p.2.1
  --> g4 : HasDerivAt (fun x => g ((p.1.1, p.1.2), p.2.1, x)) (D4 g ((p.1.1, p.1.2), p.2.1, p.2.2)) p.2.2
  have k : ∀ {f g : ℝ → V} {f' g' x}, HasDerivAt f f' x → HasDerivAt g g' x →
      deriv (fun x => A (f x) + B (g x)) x = A f' + B g' := fun h k =>
    ((A.hasFDerivAt.comp_hasDerivAt _ h).add (B.hasFDerivAt.comp_hasDerivAt _ k)).deriv
  exact ⟨k f1 g1, k f2 g2, k f3 g3, k f4 g4⟩

lemma CubeLower.complex {c cs sn E a : ℝ} (H : CubeLower c cs sn E) (one : sn ^ 2 + cs ^ 2 = 1)
    (ha : Sign a) {f g : X4 → ℂ} (hf : ContDiff ℝ 1 f) (hg : ContDiff ℝ 1 g)
    (b1 : ∀ s v t, 0 ≤ v → ∃ z, f ((0, s), v, t) = ⟨cs, a * sn⟩ * z ∧ g ((0, s), v, t) = ⟨cs, -a * sn⟩ * z)
    (b3 : ∀ u s t, 0 ≤ u → f ((u, s), 0, t) = g ((u, s), 0, t)) :
    0 ≤ (J4 fun p => densC c E f (fold p)) + J4 fun p => densC c E g (fold p) := by
  let l := fun x y : ℝ => x • Complex.reCLM + y • Complex.imCLM
  have hl : ∀ x y z, l x y z = x * z.re + y * z.im := fun _ _ _ => rfl
  clear_value l
  let F := fun x y z w p => l x y (f p) + l z w (g p)
  have dF : ∀ x y z w, ContDiff ℝ 1 (F x y z w) := by intros; /-> ⊢ ContDiff ℝ 1 (F x✝ y✝ z✝ w✝) -/ fun_prop
  have cF := fun x y z w => (continuous_dens c E (dF x y z w)).comp' continuous_fold
  --> cF : ∀ (x y z w : ℝ), Continuous fun x_1 => dens c E (F x y z w) (fold x_1)
  have k1 := H _ _ (dF cs (a * sn) (-cs) (a * sn)) (dF sn (-a * cs) (-sn) (-a * cs))
    (fun s v t hv => by obtain ⟨z, e1, e2⟩ := b1 s v t hv; simp [F, hl, e1, e2]; /-> s v t : ℝ;  hv : 0 ≤ v;  z : ℂ;  e1 : f ((0, s), v, t) = { re := cs, im := a * sn } * z;  e2 : g ((0, s), v, t) = { re := cs, im := -a * sn } * z  ⊢ cs * (cs * z.re - a * sn * z.im) + a * sn * (cs * z.im + a * sn * z.re) + (-(cs * (cs * z.re + a * sn * z.im)) + a * sn * (cs * z.im + -(a * sn * z.re))) = 0 -/ ring)
    fun u s t hu => by simp only [F, hl, b3 u s t hu]; /-> u s t : ℝ;  hu : 0 ≤ u  ⊢ cs * (cs * (g ((u, s), 0, t)).re + a * sn * (g ((u, s), 0, t)).im + (-cs * (g ((u, s), 0, t)).re + a * sn * (g ((u, s), 0, t)).im)) + sn * (sn * (g ((u, s), 0, t)).re + -a * cs * (g ((u, s), 0, t)).im + (-sn * (g ((u, s), 0, t)).re + -a * cs * (g ((u, s), 0, t)).im)) = 0 -/ ring
  --> k1 : 0 ≤ (J4 fun p => dens c E (F cs (a * sn) (-cs) (a * sn)) (fold p)) + J4 fun p => dens c E (F sn (-a * cs) (-sn) (-a * cs)) (fold p)
  have k2 := H _ _ (dF (-a * sn) cs (-a * sn) (-cs)) (dF (a * cs) sn (a * cs) (-sn))
    (fun s v t hv => by obtain ⟨z, e1, e2⟩ := b1 s v t hv; simp [F, hl, e1, e2]; /-> s v t : ℝ;  hv : 0 ≤ v;  z : ℂ;  e1 : f ((0, s), v, t) = { re := cs, im := a * sn } * z;  e2 : g ((0, s), v, t) = { re := cs, im := -a * sn } * z  ⊢ -(a * sn * (cs * z.re - a * sn * z.im)) + cs * (cs * z.im + a * sn * z.re) + (-(a * sn * (cs * z.re + a * sn * z.im)) + -(cs * (cs * z.im + -(a * sn * z.re)))) = 0 -/ ring)
    fun u s t hu => by simp only [F, hl, b3 u s t hu]; /-> u s t : ℝ;  hu : 0 ≤ u  ⊢ cs * (-a * sn * (g ((u, s), 0, t)).re + cs * (g ((u, s), 0, t)).im + (-a * sn * (g ((u, s), 0, t)).re + -cs * (g ((u, s), 0, t)).im)) + sn * (a * cs * (g ((u, s), 0, t)).re + sn * (g ((u, s), 0, t)).im + (a * cs * (g ((u, s), 0, t)).re + -sn * (g ((u, s), 0, t)).im)) = 0 -/ ring
  --> k2 : 0 ≤ (J4 fun p => dens c E (F (-a * sn) cs (-a * sn) (-cs)) (fold p)) + J4 fun p => dens c E (F (a * cs) sn (a * cs) (-sn)) (fold p)
  have cC : ∀ f, ContDiff ℝ 1 f → Continuous fun p => densC c E f (fold p) := fun f h => by
    --> hf : ContDiff ℝ 1 f✝
    --> b1 : ∀ (s v t : ℝ), 0 ≤ v → ∃ z, f✝ ((0, s), v, t) = { re := cs, im := a * sn } * z ∧ …
    --> b3 : ∀ (u s t : ℝ), 0 ≤ u → f✝ ((u, s), 0, t) = g ((u, s), 0, t);  h : ContDiff ℝ 1 f
    --> ⊢ Continuous fun p => densC c E f (fold p)
    obtain ⟨_, _, _, _⟩ := continuous_D h
    --> left✝² : Continuous (D1 f);  left✝¹ : Continuous (D2 f);  left✝ : Continuous (D3 f)
    --> right✝ : Continuous (D4 f)
    have := h.continuous
    --> this : Continuous f
    unfold densC; /-> ⊢ Continuous fun p => c * (‖D1 f (fold p)‖ ^ 2 + ‖D2 f (fold p)‖ ^ 2) + (‖D3 f (fold p)‖ ^ 2 + ‖D4 f (fold p)‖ ^ 2) - E * ‖f (fold p)‖ ^ 2 -/ fun_prop
  refine (mul_nonneg_iff_of_pos_left two_pos).1 ((add_nonneg k1 k2).trans_eq ?_)
  --> ⊢ ((J4 fun p => dens c E (F cs (a * sn) (-cs) (a * sn)) (fold p)) + J4 fun p => dens c E (F sn (-a * cs) (-sn) (-a * cs)) (fold p)) + ((J4 fun p => dens c E (F (-a * sn) cs (-a * sn) (-cs)) (fold p)) + J4 fun p => dens c E (F (a * cs) sn (a * cs) (-sn)) (fold p)) = 2 * ((J4 fun p => densC c E f (fold p)) + J4 fun p => densC c E g (fold p))
  rw [J4_add (cF ..) (cF ..), J4_add (cF ..) (cF ..), J4_add ((cF ..).fun_add (cF ..))
    ((cF ..).fun_add (cF ..)), J4_add (cC f hf) (cC g hg)]
  --> ⊢ (J4 fun p => … + … + (… + …)) = 2 * J4 fun p => densC c E f (fold p) + densC c E g (fold p)
  have m : ∀ G : X4 → ℝ, 2 * J4 G = J4 fun p => 2 * (sn ^ 2 + cs ^ 2) * G p := by simp [J4, J_mul, one]
  rw [m]; congr 1; ext p
  --> p : X4  ⊢ … = 2 * (sn ^ 2 + cs ^ 2) * (densC c E f (fold p) + densC c E g (fold p))
  simp only [dens, F, D_linear _ _ (hf.differentiable one_ne_zero) (hg.differentiable one_ne_zero)]
  simp only [densC, hl, Complex.sq_norm, Complex.normSq_apply]
  rcases ha with rfl | rfl <;> ring

theorem claim_of_cube (hL : 0 < aspect) {E : ℝ} (H : CubeLower (1 / aspect ^ 2)
    (Real.cos (statistics * (Real.pi / 2))) (Real.sin (statistics * (Real.pi / 2))) E) : Claim E := by
  intro ψ h
  --> ψ : (Fin 2 → Space) → ℂ;  h : IsWavefunction ψ
  --> ⊢ E * ∫ (x : Fin 2 → Space) in _root_.box, ‖ψ x‖ ^ 2 ≤ ∫ (x : Fin 2 → Space) in _root_.box, kinetic ψ x
  rw [claim_iff hL h]
  --> ⊢ 0 ≤ ∑ d ∈ range 2, ∑ c ∈ range 2, ∑ b ∈ range 2, ∑ a ∈ range 2, J4 fun p => excess E ψ (cfg (flip4 (sg a) (sg b) (sg c) (sg d) (fold p)))
  have e : ∀ a b c d, (J4 fun p => excess E ψ (cfg (flip4 (sg a) (sg b) (sg c) (sg d) (fold p)))) =
      J4 fun p => densC (1 / aspect ^ 2) E (lift ψ (sg a) (sg b) (sg c) (sg d)) (fold p) := by
    intro a b c d
    --> a b c d : ℕ
    refine J4_congr (F := fun p => excess E ψ (cfg (flip4 _ _ _ _ p))) fun u s v t hu _ hv _ =>
      gauge hL (h.1.differentiable (by simp)) (sign_sg a) (sign_sg b) (sign_sg c) (sign_sg d) hu.1 ?_ E
    --> u s v t : ℝ;  hu : u ∈ Set.Ioc 0 1;  x✝¹ : s ∈ Set.Ioc 0 1;  hv : v ∈ Set.Ioc 0 1
    --> x✝ : t ∈ Set.Ioc 0 1
    --> ⊢ lift ψ (sg a) (sg b) (sg c) (sg d) =ᶠ[𝓝 ((u, s), v, t)] fun p => phase (statistics * sg a * sg c * Real.arctan (p.2.1 / (aspect * p.1.1))) * ψ (cfg (flip4 (sg a) (sg b) (sg c) (sg d) p))
    have o : IsOpen {p : X4 | 0 < p.1.1 ∧ 0 < p.2.1} :=
      .and (isOpen_lt (by fun_prop) (by fun_prop)) (isOpen_lt (by fun_prop) (by fun_prop))
    filter_upwards [o.mem_nhds ⟨hu.1, hv.1⟩] with p hp
    --> p : X4;  hp : 0 < p.1.1 ∧ 0 < p.2.1  ⊢ lift ψ (sg a) (sg b) (sg c) (sg d) p = …
    rw [lift, angle_eq (mul_pos hL hp.1) hp.2.le]
  simp only [e]
  --> ⊢ 0 ≤ ∑ x ∈ range 2, ∑ x_1 ∈ range 2, ∑ x_2 ∈ range 2, ∑ x_3 ∈ range 2, J4 fun p => densC (1 / aspect ^ 2) E (lift ψ (sg x_3) (sg x_2) (sg x_1) (sg x)) (fold p)
  refine sum_nonneg fun d _ => ?_
  --> d : ℕ;  x✝ : d ∈ range 2
  --> ⊢ 0 ≤ ∑ x ∈ range 2, ∑ x_1 ∈ range 2, ∑ x_2 ∈ range 2, J4 fun p => densC (1 / aspect ^ 2) E (lift ψ (sg x_2) (sg x_1) (sg x) (sg d)) (fold p)
  rw [sum_range_succ, sum_range_one]
  --> ⊢ 0 ≤ (∑ x ∈ range 2, ∑ x_1 ∈ range 2, J4 fun p => densC (1 / aspect ^ 2) E (lift ψ (sg x_1) (sg x) (sg 0) (sg d)) (fold p)) + ∑ x ∈ range 2, ∑ x_1 ∈ range 2, J4 fun p => densC (1 / aspect ^ 2) E (lift ψ (sg x_1) (sg x) (sg 1) (sg d)) (fold p)
  simp only [← sum_add_distrib]
  --> ⊢ 0 ≤ ∑ x ∈ range 2, ∑ x_1 ∈ range 2, ((J4 …) + …)
  refine sum_nonneg fun b _ => sum_nonneg fun a _ => H.complex (Real.sin_sq_add_cos_sq _) (sign_sg a)
    (contDiff_lift hL h ..) (contDiff_lift hL h ..) (fun s v t hv => ?_) fun u s t hu => ?_
  --> b : ℕ;  x✝¹ : b ∈ range 2;  a : ℕ;  x✝ : a ∈ range 2;  s v t : ℝ;  hv : 0 ≤ v
  --> ⊢ ∃ z, lift ψ (sg a) (sg b) (sg 0) (sg d) ((0, s), v, t) = { re := Real.cos (statistics * (Real.pi / 2)), im := sg a * Real.sin (statistics * (Real.pi / 2)) } * z ∧ lift ψ (sg a) (sg b) (sg 1) (sg d) ((0, s), v, t) = { re := Real.cos (statistics * (Real.pi / 2)), im := -sg a * Real.sin (statistics * (Real.pi / 2)) } * z
  · rcases hv.eq_or_lt with rfl | hv
    --> hv : 0 ≤ 0
    --> ⊢ ∃ z, lift ψ (sg a) (sg b) (sg 0) (sg d) ((0, s), 0, t) = … ∧ lift ψ (sg a) (sg b) (sg 1) (sg d) ((0, s), 0, t) = …
    · exact ⟨0, by simp [lift, (vanish_cfg h ..).eq_of_nhds]⟩
    --> hv : 0 < v
    have sw : ψ (cfg (flip4 (sg a) (sg b) (sg 1) (sg d) ((0, s), v, t))) =
        ψ (cfg (flip4 (sg a) (sg b) (sg 0) (sg d) ((0, s), v, t))) := by
      rw [← h.2.2.1 0 1]; congr 1
      --> ⊢ cfg … ∘ ⇑(Equiv.swap 0 1) = cfg …
      apply cfg_ext <;> simp [flip4, sg, sub_eq_add_neg]
    simp only [lift, sw, mul_zero, angle_up hv]
    --> ⊢ ∃ z, phase (statistics * sg a * sg 0 * (Real.pi / 2)) * ψ (cfg (flip4 (sg a) (sg b) (sg 0) (sg d) ((0, s), v, t))) = … ∧ phase (statistics * sg a * sg 1 * (Real.pi / 2)) * ψ (cfg (flip4 (sg a) (sg b) (sg 0) (sg d) ((0, s), v, t))) = …
    refine ⟨_, congrArg (· * _) ?_, congrArg (· * _) ?_⟩ <;>
      rcases sign_sg a with e | e <;> rw [e] <;> simp [Complex.ext_iff, sg]
  --> b : ℕ;  x✝¹ : b ∈ range 2;  a : ℕ;  x✝ : a ∈ range 2;  u s t : ℝ;  hu : 0 ≤ u
  --> ⊢ lift ψ (sg a) (sg b) (sg 0) (sg d) ((u, s), 0, t) = lift ψ (sg a) (sg b) (sg 1) (sg d) ((u, s), 0, t)
  · rcases hu.eq_or_lt with rfl | hu
    --> hu : 0 ≤ 0
    --> ⊢ lift ψ (sg a) (sg b) (sg 0) (sg d) ((0, s), 0, t) = lift ψ (sg a) (sg b) (sg 1) (sg d) ((0, s), 0, t)
    · simp [lift, (vanish_cfg h ..).eq_of_nhds]
    --> hu : 0 < u
    simp [lift, angle_eq (mul_pos hL hu) le_rfl, flip4]

end Anyon
end

/-! # From a trial function on the cube to smooth wavefunctions -/
noncomputable section
namespace Anyon
open Finset MeasureTheory Filter Topology Real

/-- A smooth absolute value that vanishes near 0. -/
def soft (x : ℝ) : ℝ := x * (smoothTransition (x - 1) - smoothTransition (-x - 1))

@[fun_prop] lemma contDiff_step : ContDiff ℝ (⊤ : ℕ∞) smoothTransition := smoothTransition.contDiff
@[fun_prop] lemma contDiff_soft : ContDiff ℝ (⊤ : ℕ∞) soft := by unfold soft; /-> ⊢ ContDiff ℝ ↑⊤ fun x => x * ((x - 1).smoothTransition - (-x - 1).smoothTransition) -/ fun_prop
lemma soft_neg (x) : soft (-x) = soft x := by simp only [soft, neg_neg]; /-> ⊢ -x * ((-x - 1).smoothTransition - (x - 1).smoothTransition) = x * ((x - 1).smoothTransition - (-x - 1).smoothTransition) -/ ring
lemma soft_zero {x} (h : |x| < 1) : soft x = 0 := by
  rw [abs_lt] at h
  --> h : -1 < x ∧ x < 1
  rw [soft, smoothTransition.zero_of_nonpos (by linarith), smoothTransition.zero_of_nonpos (by linarith)]
  --> ⊢ x * (0 - 0) = 0
  simp
lemma soft_big {x} (h : 2 < x) : soft x = x := by
  rw [soft, smoothTransition.one_of_one_le (by linarith), smoothTransition.zero_of_nonpos (by linarith)]
  --> ⊢ x * (1 - 0) = x
  simp
lemma soft_slope {x} (h : 2 < x) : deriv soft x = 1 :=
  ((hasDerivAt_id x).congr_of_eventuallyEq ((lt_mem_nhds h).mono fun _ => soft_big)).deriv
lemma soft_mem {k x : ℝ} (hk : 0 < k) (h : x ∈ Set.Ioc 0 1) : soft (k * x) / k ∈ Set.Icc 0 1 := by
  have := h.1
  --> this : 0 < x
  rw [soft, smoothTransition.zero_of_nonpos (x := -(k * x) - 1) (by nlinarith), sub_zero, mul_assoc,
    mul_div_cancel_left₀ _ hk.ne']
  --> ⊢ x * (k * x - 1).smoothTransition ∈ Set.Icc 0 1
  exact unitInterval.mul_mem ⟨h.1.le, h.2⟩ ⟨smoothTransition.nonneg _, smoothTransition.le_one _⟩

def squeeze (k : ℝ) (p : X4) : X4 := ((soft (k * p.1.1) / k, p.1.2), soft (k * p.2.1) / k, p.2.2)

@[fun_prop] lemma contDiff_squeeze {k} : ContDiff ℝ (⊤ : ℕ∞) (squeeze k) := by unfold squeeze; /-> ⊢ ContDiff ℝ ↑⊤ fun p => ((soft (k * p.1.1) / k, p.1.2), soft (k * p.2.1) / k, p.2.2) -/ fun_prop

def Bounded (M : ℝ) (G : ℕ → ℝ) (g : ℝ) : Prop := (∀ k, ‖G k‖ ≤ M) ∧ Tendsto G atTop (𝓝 g)

lemma J_limit {M} {G : ℕ → ℝ → ℝ} {g : ℝ → ℝ} (c : ∀ k, Continuous (G k))
    (h : ∀ x ∈ Set.Ioc (0:ℝ) 1, Bounded M (G · x) (g x)) : Bounded M (fun k => J (G k)) (J g) := by
  rw [← Set.uIoc_of_le zero_le_one] at h
  --> h : ∀ x ∈ Set.uIoc 0 1, Bounded M (fun x_1 => G x_1 x) (g x)
  exact ⟨fun k => (intervalIntegral.norm_integral_le_of_norm_le_const fun x hx => (h x hx).1 k).trans
    (by simp), intervalIntegral.tendsto_integral_filter_of_dominated_convergence (fun _ => M)
    (.of_forall fun k => (c k).aestronglyMeasurable) (.of_forall fun k => .of_forall fun x hx => (h x hx).1 k)
    intervalIntegrable_const (.of_forall fun x hx => (h x hx).2)⟩

lemma Symm.dens_fold {F} (h : Symm F) (c E p) : dens c E F (fold p) = dens c E F p := by
  obtain ⟨⟨u, s⟩, v, t⟩ := p
  --> u s v t : ℝ  ⊢ dens c E F (fold ((u, s), v, t)) = dens c E F ((u, s), v, t)
  have a : ∀ y, dens c E F ((s, u), y) = dens c E F ((u, s), y) := fun y => by
    --> y : ℝ × ℝ  ⊢ dens c E F ((s, u), y) = dens c E F ((u, s), y)
    have e : ∀ s, (fun x => F ((s, x), y)) = fun x => F ((x, s), y) := fun s => funext fun x => h.swap1 ..
    simp only [dens, D1, D2, D3, D4, h.swap1 s u]; rw [e, e]; /-> ⊢ c * (deriv (fun x => F ((x, u), y)) s ^ 2 + deriv (fun x => F ((x, s), y)) u ^ 2) + (deriv (fun x => F ((u, s), x, y.2)) y.1 ^ 2 + deriv (fun x => F ((u, s), y.1, x)) y.2 ^ 2) - E * F ((u, s), y) ^ 2 = c * (deriv (fun x => F ((x, s), y)) u ^ 2 + deriv (fun x => F ((x, u), y)) s ^ 2) + (deriv (fun x => F ((u, s), x, y.2)) y.1 ^ 2 + deriv (fun x => F ((u, s), y.1, x)) y.2 ^ 2) - E * F ((u, s), y) ^ 2 -/ ring
  have b : ∀ y, dens c E F (y, t, v) = dens c E F (y, v, t) := fun y => by
    --> y : ℝ × ℝ  ⊢ dens c E F (y, t, v) = dens c E F (y, v, t)
    have e : ∀ s, (fun x => F (y, s, x)) = fun x => F (y, x, s) := fun s => funext fun x => h.swap3 ..
    simp only [dens, D1, D2, D3, D4, fun y => h.swap3 y t v]; rw [e, e]; /-> ⊢ c * (deriv (fun x => F ((x, y.2), v, t)) y.1 ^ 2 + deriv (fun x => F ((y.1, x), v, t)) y.2 ^ 2) + (deriv (fun x => F (y, x, v)) t ^ 2 + deriv (fun x => F (y, x, t)) v ^ 2) - E * F (y, v, t) ^ 2 = c * (deriv (fun x => F ((x, y.2), v, t)) y.1 ^ 2 + deriv (fun x => F ((y.1, x), v, t)) y.2 ^ 2) + (deriv (fun x => F (y, x, t)) v ^ 2 + deriv (fun x => F (y, x, v)) t ^ 2) - E * F (y, v, t) ^ 2 -/ ring
  rcases le_total u s with h1 | h1 <;> rcases le_total v t with h2 | h2 <;> simp [fold, h1, h2, a, b]

lemma Symm.limit {F} (h : Symm F) (c E : ℝ) :
    Tendsto (fun k : ℕ => J4 fun p => dens c E (fun p => F (squeeze (k + 1) p)) (fold p)) atTop
      (𝓝 (J4 (dens c E F))) := by
  have sF := h.smooth
  --> sF : ContDiff ℝ (↑⊤) F
  have cF := sF.continuous
  --> cF : Continuous F
  obtain ⟨_, _, _, _⟩ := continuous_D (F := F) (sF.of_le (by simp))
  --> left✝² : Continuous (D1 F);  left✝¹ : Continuous (D2 F);  left✝ : Continuous (D3 F)
  --> right✝ : Continuous (D4 F)
  have cs : Continuous (deriv soft) := contDiff_soft.continuous_deriv (by simp)
  let Φ := fun q : ℝ × ℝ × X4 => c * ((D1 F q.2.2 * deriv soft q.1) ^ 2 + D2 F q.2.2 ^ 2) +
    ((D3 F q.2.2 * deriv soft q.2.1) ^ 2 + D4 F q.2.2 ^ 2) - E * F q.2.2 ^ 2
  have e : ∀ k > 0, ∀ u s v t, dens c E (fun p => F (squeeze k p)) ((u, s), v, t) =
      Φ (min (k * u) 3, min (k * v) 3, squeeze k ((u, s), v, t)) := by
    intro k hk u s v t
    --> k : ℝ;  hk : k > 0;  u s v t : ℝ
    have d : ∀ x, HasDerivAt (fun x => soft (k * x) / k) (deriv soft (min (k * x) 3)) x := fun x => by
      --> x : ℝ  ⊢ HasDerivAt (fun x => soft (k * x) / k) (deriv soft (min (k * x) 3)) x
      refine (((contDiff_soft.differentiable (by simp) _).hasDerivAt.comp x
        ((hasDerivAt_id' x).const_mul k)).div_const k).congr_deriv ?_
      --> ⊢ deriv soft (k * x) * (k * 1) / k = deriv soft (min (k * x) 3)
      rw [mul_one, mul_div_cancel_right₀ _ hk.ne']
      --> ⊢ deriv soft (k * x) = deriv soft (min (k * x) 3)
      rcases le_total (k * x) 3 with l | l
      --> l : k * x ≤ 3
      · rw [min_eq_left l]
      --> l : 3 ≤ k * x
      · rw [min_eq_right l, soft_slope (by linarith), soft_slope (by norm_num)]
    obtain ⟨d1, -, d3, -⟩ := hasDeriv_D (sF.differentiable (by simp) (squeeze k ((u, s), v, t)))
    --> d1 : HasDerivAt (fun x => F ((x, ((u, s), v, t).1.2), soft (k * ((u, s), v, t).2.1) / k, ((u, s), v, t).2.2)) (D1 F ((soft (k * ((u, s), v, t).1.1) / k, ((u, s), v, t).1.2), soft (k * ((u, s), v, t).2.1) / k, ((u, s), v, t).2.2)) (soft (k * ((u, s), v, t).1.1) / k)
    --> d3 : HasDerivAt (fun x => F ((soft (k * ((u, s), v, t).1.1) / k, ((u, s), v, t).1.2), x, ((u, s), v, t).2.2)) (D3 F ((soft (k * ((u, s), v, t).1.1) / k, ((u, s), v, t).1.2), soft (k * ((u, s), v, t).2.1) / k, ((u, s), v, t).2.2)) (soft (k * ((u, s), v, t).2.1) / k)
    simp only [dens, Φ]
    congr 4
    --> ⊢ D1 (fun p => F (squeeze k p)) ((u, s), v, t) ^ 2 = (D1 F (squeeze k ((u, s), v, t)) * deriv soft (min (k * u) 3)) ^ 2
    · have := (d1.comp u (d u)).deriv
      --> this : deriv ((fun x => F ((x, ((u, s), v, t).1.2), soft (k * ((u, s), v, t).2.1) / k, ((u, s), v, t).2.2)) ∘ fun x => soft (k * x) / k) u = D1 F ((soft (k * ((u, s), v, t).1.1) / k, ((u, s), v, t).1.2), soft (k * ((u, s), v, t).2.1) / k, ((u, s), v, t).2.2) * deriv soft (min (k * u) 3)
      exact congrArg (· ^ 2) this
    --> ⊢ D3 (fun p => F (squeeze k p)) ((u, s), v, t) = D3 F (squeeze k ((u, s), v, t)) * deriv soft (min (k * v) 3)
    · exact (d3.comp v (d v)).deriv
  have I := fun b : ℝ => isCompact_Icc (a := 0) (b := b)
  --> I : ∀ (b : ℝ), IsCompact (Set.Icc 0 b)
  obtain ⟨M, hM⟩ := ((I 3).prod ((I 3).prod (((I 1).prod (I 1)).prod ((I 1).prod (I 1))))).exists_bound_of_continuousOn
    (f := Φ) (by fun_prop)
  --> M : ℝ
  --> hM : ∀ x ∈ Set.Icc 0 3 ×ˢ Set.Icc 0 3 ×ˢ (Set.Icc 0 1 ×ˢ Set.Icc 0 1) ×ˢ Set.Icc 0 1 ×ˢ Set.Icc 0 1, ‖Φ x‖ ≤ M
  let G := fun k : ℕ => dens c E fun p => F (squeeze (k + 1) p)
  have cG : ∀ k, Continuous (G k) := fun k => continuous_dens c E ((sF.comp contDiff_squeeze).of_le (by simp))
  have B : ∀ u s v t, u ∈ Set.Ioc (0:ℝ) 1 → s ∈ Set.Ioc (0:ℝ) 1 → v ∈ Set.Ioc (0:ℝ) 1 →
      t ∈ Set.Ioc (0:ℝ) 1 → Bounded M (G · ((u, s), v, t)) (dens c E F ((u, s), v, t)) := by
    intro u s v t hu hs hv ht
    --> u s v t : ℝ;  hu : u ∈ Set.Ioc 0 1;  hs : s ∈ Set.Ioc 0 1;  hv : v ∈ Set.Ioc 0 1
    --> ht : t ∈ Set.Ioc 0 1
    have := hu.1; have := hv.1
    --> this✝ : 0 < u;  this : 0 < v
    have k0 : ∀ k : ℕ, (0:ℝ) < k + 1 := Nat.cast_add_one_pos
    simp only [G, e _ (k0 _)]
    --> ⊢ Bounded M (fun x => Φ (min ((↑x + 1) * u) 3, min ((↑x + 1) * v) 3, squeeze (↑x + 1) ((u, s), v, t))) (dens c E F ((u, s), v, t))
    refine ⟨fun k => hM _ ⟨⟨by dsimp; positivity, min_le_right _ _⟩, ⟨by dsimp; positivity, min_le_right _ _⟩,
      ⟨soft_mem (k0 k) hu, hs.1.le, hs.2⟩, soft_mem (k0 k) hv, ht.1.le, ht.2⟩, tendsto_const_nhds.congr' ?_⟩
    --> ⊢ (fun x => dens c E F ((u, s), v, t)) =ᶠ[atTop] fun x => …
    have big : ∀ x > (0:ℝ), ∀ᶠ k : ℕ in atTop, 2 < (k + 1) * x := fun x hx =>
      ((tendsto_atTop_add_const_right _ 1 tendsto_natCast_atTop_atTop).atTop_mul_const hx).eventually_gt_atTop 2
    filter_upwards [big u hu.1, big v hv.1] with k a b
    --> k : ℕ;  a : 2 < (↑k + 1) * u;  b : 2 < (↑k + 1) * v
    --> ⊢ dens c E F ((u, s), v, t) = Φ (min ((↑k + 1) * u) 3, min ((↑k + 1) * v) 3, squeeze (↑k + 1) ((u, s), v, t))
    have l : (2:ℝ) < 3 := by norm_num
    simp only [Φ, dens, squeeze, soft_big a, soft_big b, soft_slope (lt_min a l), soft_slope (lt_min b l),
      mul_div_cancel_left₀ _ (k0 k).ne', mul_one]
  rw [← funext (h.dens_fold c E)]
  --> ⊢ Tendsto … atTop (𝓝 (J4 fun x => dens c E F (fold x)))
  change Tendsto (fun k => J4 fun p => G k (fold p)) _ _
  --> ⊢ Tendsto (fun k => J4 fun p => G k (fold p)) atTop (𝓝 (J4 fun x => dens c E F (fold x)))
  clear_value G
  refine (J_limit (M := M) (by intro; fun_prop) fun t ht => J_limit (by intro; fun_prop) fun v hv =>
    J_limit (by intro; fun_prop) fun s hs => J_limit (by intro; fun_prop) fun u hu => ?_).2
  --> t : ℝ;  ht : t ∈ Set.Ioc 0 1;  v : ℝ;  hv : v ∈ Set.Ioc 0 1;  s : ℝ;  hs : s ∈ Set.Ioc 0 1;  u : ℝ
  --> hu : u ∈ Set.Ioc 0 1
  --> ⊢ Bounded M (fun x => (fun p => G x (fold p)) ((u, s), v, t)) ((fun x => dens c E F (fold x)) ((u, s), v, t))
  exact B _ _ _ _ (min_rec' _ hu hs) (max_rec' _ hu hs) (min_rec' _ hv ht) (max_rec' _ hv ht)

def radius (p : X4) : ℝ := p.1.1 ^ 2 + (p.1.2 - 1) ^ 2 + p.2.1 ^ 2 + (p.2.2 - 1) ^ 2

/-- The wavefunction made from `P`, which vanishes near `u = 0`, and `Q`, which vanishes near `v = 0`. -/
def glue (P Q : X4 → ℝ) (p : X4) : ℂ := smoothTransition (6 - radius p) *
  (phase (-statistics * arctan (p.2.1 / (aspect * p.1.1))) * P p -
    phase (statistics * arctan (aspect * p.1.1 / p.2.1)) * Q p)

lemma glue_wave (hL : 0 < aspect) {P Q : X4 → ℝ} (sP : ContDiff ℝ (⊤ : ℕ∞) P) (sQ : ContDiff ℝ (⊤ : ℕ∞) Q)
    (zP : ∀ p : X4, p.1.1 = 0 → P =ᶠ[𝓝 p] 0) (zQ : ∀ p : X4, p.2.1 = 0 → Q =ᶠ[𝓝 p] 0)
    (fP : ∀ p, P (flip4 (-1) 1 (-1) 1 p) = P p) (fQ : ∀ p, Q (flip4 (-1) 1 (-1) 1 p) = Q p) :
    IsWavefunction fun x => glue P Q (coords x) := by
  have key : ∀ (P f g : X4 → ℝ) (r : ℝ), ContDiff ℝ (⊤ : ℕ∞) P → ContDiff ℝ (⊤ : ℕ∞) f →
      ContDiff ℝ (⊤ : ℕ∞) g → (∀ p, g p = 0 → P =ᶠ[𝓝 p] 0) →
      ContDiff ℝ (⊤ : ℕ∞) fun p => phase (r * arctan (f p / g p)) * P p := by
    intro P f g r sP sf sg z
    --> sP✝ : ContDiff ℝ (↑⊤) P✝;  zP : ∀ (p : X4), p.1.1 = 0 → P✝ =ᶠ[𝓝 p] 0
    --> fP : ∀ (p : X4), P✝ (flip4 (-1) 1 (-1) 1 p) = P✝ p;  f g : X4 → ℝ;  r : ℝ;  sf : ContDiff ℝ (↑⊤) f
    --> sg : ContDiff ℝ (↑⊤) g;  z : ∀ (p : X4), g p = 0 → P =ᶠ[𝓝 p] 0
    refine contDiff_iff_contDiffAt.2 fun p => ?_
    --> p : X4  ⊢ ContDiffAt ℝ (↑⊤) (fun p => phase (r * arctan (f p / g p)) * ↑(P p)) p
    by_cases h : g p = 0
    --> h : g p = 0
    · exact (contDiffAt_const (c := 0)).congr_of_eventuallyEq ((z p h).mono fun q hq => by simp [hq])
    --> h : ¬g p = 0
    · exact .mul (contDiff_phase.comp_contDiffAt _ (contDiffAt_const.mul
        (contDiff_arctan.comp_contDiffAt _ (sf.contDiffAt.div sg.contDiffAt h)))) (by fun_prop)
  let e := (cfgEquiv hL).symm
  refine ⟨ContDiff.comp (g := glue P Q) ?_ e.contDiff,
    HasCompactSupport.comp_homeomorph (f := glue P Q) ?_ e.toHomeomorph, ?_, fun x hx => ?_⟩
  --> ⊢ ContDiff ℝ (↑⊤) (glue P Q)
  · exact .mul (by unfold radius; fun_prop) (.sub (key _ _ _ _ sP (by fun_prop) (by fun_prop)
      fun p hp => zP p (by simpa [hL.ne'] using hp)) (key _ _ _ _ sQ (by fun_prop) (by fun_prop) zQ))
  --> ⊢ HasCompactSupport (glue P Q)
  · refine .intro (isCompact_closedBall 0 4) fun p hp => ?_
    --> p : X4;  hp : p ∉ Metric.closedBall 0 4  ⊢ glue P Q p = 0
    rw [glue, smoothTransition.zero_of_nonpos]; /-> ⊢ ↑0 * (phase (-statistics * arctan (p.2.1 / (aspect * p.1.1))) * ↑(P p) - phase (statistics * arctan (aspect * p.1.1 / p.2.1)) * ↑(Q p)) = 0 -/ · simp
    --> ⊢ 6 - radius p ≤ 0
    contrapose! hp
    --> hp : 0 < 6 - radius p  ⊢ p ∈ Metric.closedBall 0 4
    have := sq_nonneg p.1.1; have := sq_nonneg (p.1.2 - 1); have := sq_nonneg p.2.1; have := sq_nonneg (p.2.2 - 1)
    --> this✝² : 0 ≤ p.1.1 ^ 2;  this✝¹ : 0 ≤ (p.1.2 - 1) ^ 2;  this✝ : 0 ≤ p.2.1 ^ 2
    --> this : 0 ≤ (p.2.2 - 1) ^ 2
    simp only [radius, mem_closedBall_zero_iff, norm_prod_le_iff, norm_eq_abs, abs_le] at *
    --> hp : 0 < 6 - (p.1.1 ^ 2 + (p.1.2 - 1) ^ 2 + p.2.1 ^ 2 + (p.2.2 - 1) ^ 2)
    --> ⊢ ((-4 ≤ p.1.1 ∧ p.1.1 ≤ 4) ∧ -4 ≤ p.1.2 ∧ p.1.2 ≤ 4) ∧ (-4 ≤ p.2.1 ∧ p.2.1 ≤ 4) ∧ -4 ≤ p.2.2 ∧ p.2.2 ≤ 4
    refine ⟨⟨⟨?_, ?_⟩, ?_, ?_⟩, ⟨?_, ?_⟩, ?_, ?_⟩ <;> nlinarith
  --> ⊢ ∀ (i j : Fin 2) (x : Fin 2 → Space), (fun x => glue P Q (coords x)) (x ∘ ⇑(Equiv.swap i j)) = (fun x => glue P Q (coords x)) x
  · have s : ∀ x : Cfg, glue P Q (coords (x ∘ Equiv.swap 0 1)) = glue P Q (coords x) := fun x => by
      --> x : Cfg  ⊢ glue P Q (coords (x ∘ ⇑(Equiv.swap 0 1))) = glue P Q (coords x)
      have : coords (x ∘ Equiv.swap 0 1) = flip4 (-1) 1 (-1) 1 (coords x) := by
        ext <;> simp [coords, flip4] <;> ring
      rw [this, glue, fP, fQ]; /-> ⊢ ↑(6 - radius (flip4 (-1) 1 (-1) 1 (coords x))).smoothTransition * (phase (-statistics * arctan ((flip4 (-1) 1 (-1) 1 (coords x)).2.1 / (aspect * (flip4 (-1) 1 (-1) 1 (coords x)).1.1))) * ↑(P (coords x)) - phase (statistics * arctan (aspect * (flip4 (-1) 1 (-1) 1 (coords x)).1.1 / (flip4 (-1) 1 (-1) 1 (coords x)).2.1)) * ↑(Q (coords x))) = glue P Q (coords x) -/ simp [glue, flip4, radius, neg_div_neg_eq]
    simp [Fin.forall_fin_two, s, Equiv.swap_comm (1 : Fin 2) 0]
  --> x : Fin 2 → Space;  hx : x ∈ tsupport fun x => glue P Q (coords x)  ⊢ Function.Injective x
  · have : x 0 ≠ x 1 := fun h => by
      --> h : x 0 = x 1  ⊢ False
      refine notMem_tsupport_iff_eventuallyEq.2 ?_ hx
      --> ⊢ (fun x => glue P Q (coords x)) =ᶠ[𝓝 x] 0
      have c : ContinuousAt coords x := e.continuous.continuousAt
      filter_upwards [c.eventually (zP _ (by simp [coords, h])), c.eventually (zQ _ (by simp [coords, h]))]
        with y a b
      --> y : Fin 2 → Space;  a : P (coords y) = 0 (coords y);  b : Q (coords y) = 0 (coords y)
      --> ⊢ glue P Q (coords y) = 0 y
      simp [glue, a, b]
    simp [Function.Injective, Fin.forall_fin_two, this, this.symm]

lemma glue_flip (hL : 0 < aspect) {P Q : X4 → ℝ} {a b c d : ℝ} (ha : Sign a) (hb : Sign b) (hc : Sign c)
    (hd : Sign d) {p : X4} (hu : 0 < p.1.1) (hv : 0 < p.2.1) (hr : radius p < 5) :
    phase (statistics * a * c * arctan (p.2.1 / (aspect * p.1.1))) * glue P Q (flip4 a b c d p) =
      P (flip4 a b c d p) - phase (a * c * (statistics * (π / 2))) * Q (flip4 a b c d p) := by
  have r : radius (flip4 a b c d p) = radius p := by
    have s : ∀ {a}, Sign a → a ^ 2 = 1 := by rintro _ (rfl | rfl) <;> simp
    simp [radius, flip4, mul_pow, s ha, s hb, s hc, s hd]
  have i := arctan_inv_of_pos (x := p.2.1 / (aspect * p.1.1)) (by positivity)
  --> i : arctan (p.2.1 / (aspect * p.1.1))⁻¹ = π / 2 - arctan (p.2.1 / (aspect * p.1.1))
  rw [inv_div] at i
  --> i : arctan (aspect * p.1.1 / p.2.1) = π / 2 - arctan (p.2.1 / (aspect * p.1.1))
  rw [glue, smoothTransition.one_of_one_le (by linarith), Complex.ofReal_one, one_mul, mul_sub,
    ← mul_assoc (phase _), ← mul_assoc (phase _), phase_mul, phase_mul]
  --> ⊢ phase (statistics * a * c * arctan (p.2.1 / (aspect * p.1.1)) + -statistics * arctan ((flip4 a b c d p).2.1 / (aspect * (flip4 a b c d p).1.1))) * ↑(P (flip4 a b c d p)) - phase (statistics * a * c * arctan (p.2.1 / (aspect * p.1.1)) + statistics * arctan (aspect * (flip4 a b c d p).1.1 / (flip4 a b c d p).2.1)) * ↑(Q (flip4 a b c d p)) = …
  congr 1
  --> ⊢ … = ↑(P (flip4 a b c d p))
  · rcases ha with rfl | rfl <;> rcases hc with rfl | rfl <;> simp [flip4, neg_div, div_neg]
  --> ⊢ phase (statistics * a * c * arctan (p.2.1 / (aspect * p.1.1)) + statistics * arctan (aspect * (flip4 a b c d p).1.1 / (flip4 a b c d p).2.1)) * ↑(Q (flip4 a b c d p)) = phase (a * c * (statistics * (π / 2))) * ↑(Q (flip4 a b c d p))
  · congr 2
    --> ⊢ … + … = a * c * (statistics * (π / 2))
    rcases ha with rfl | rfl <;> rcases hc with rfl | rfl <;> simp [flip4, neg_div, div_neg, i] <;> ring

lemma Symm.flip {F} (h : Symm F) {a b c d : ℝ} (ha : Sign a) (hb : Sign b) (hc : Sign c) (hd : Sign d)
    (k p) : F (squeeze k (flip4 a b c d p)) = F (squeeze k p) := by
  have e : ∀ s : ℝ, 1 + (1 - s) = 2 - s := fun s => by ring
  rcases ha with rfl | rfl <;> rcases hb with rfl | rfl <;> rcases hc with rfl | rfl <;>
    rcases hd with rfl | rfl <;> simp [squeeze, flip4, soft_neg, e, h.refl2, h.refl4]

theorem not_claim_of_cube (hL : 0 < aspect) {E : ℝ} (s0 : sin (statistics * (π / 2)) ≠ 0)
    (H : CubeUpper (1 / aspect ^ 2) (cos (statistics * (π / 2))) (sin (statistics * (π / 2))) E) :
    ¬Claim E := by
  obtain ⟨FD, FN, hD, hN, b1, b3, neg⟩ := H
  --> FD FN : X4 → ℝ;  hD : Symm FD;  hN : Symm FN;  b1 : ∀ (s : ℝ) (y : ℝ × ℝ), FD ((0, s), y) = 0
  --> b3 : ∀ (u s t : ℝ), cos (statistics * (π / 2)) * FD ((u, s), 0, t) + sin (statistics * (π / 2)) * FN ((u, s), 0, t) = 0
  --> neg : J4 (dens (1 / aspect ^ 2) E FD) + J4 (dens (1 / aspect ^ 2) E FN) < 0
  obtain ⟨k, hk⟩ := (((hD.limit _ E).add (hN.limit _ E)).eventually (gt_mem_nhds neg)).exists
  --> k : ℕ
  --> hk : ((J4 fun p => dens (1 / aspect ^ 2) E (fun p => FD (squeeze (↑k + 1) p)) (fold p)) + J4 fun p => dens (1 / aspect ^ 2) E (fun p => FN (squeeze (↑k + 1) p)) (fold p)) < 0
  generalize (k : ℝ) + 1 = k at hk
  --> k : ℝ
  --> hk : ((J4 fun p => dens (1 / aspect ^ 2) E (fun p => FD (squeeze k p)) (fold p)) + J4 fun p => dens (1 / aspect ^ 2) E (fun p => FN (squeeze k p)) (fold p)) < 0
  have sD : ContDiff ℝ (⊤ : ℕ∞) fun p => FD (squeeze k p) := hD.smooth.comp contDiff_squeeze
  have sN : ContDiff ℝ (⊤ : ℕ∞) fun p => FN (squeeze k p) := hN.smooth.comp contDiff_squeeze
  let P := fun p => FD (squeeze k p)
  let Q := fun p => cos (statistics * (π / 2)) * FD (squeeze k p) + sin (statistics * (π / 2)) * FN (squeeze k p)
  have z : ∀ (g : X4 → ℝ) (p), Continuous g → g p = 0 → ∀ᶠ q in 𝓝 p, soft (k * g q) = 0 := fun g p c h =>
    ((isOpen_lt (f := fun q => |k * g q|) (by fun_prop) continuous_const).eventually_mem (by simp [h])).mono
      fun q => soft_zero
  have m : Sign (-1) := .inr rfl
  have o : Sign 1 := .inl rfl
  have w := glue_wave hL (P := P) (Q := Q) sD ((contDiff_const.mul sD).add (contDiff_const.mul sN))
    (fun p h => (z (·.1.1) p (by fun_prop) h).mono fun q hq => by simp [P, squeeze, hq, b1])
    (fun p h => (z (·.2.1) p (by fun_prop) h).mono fun q hq => by simp [Q, squeeze, hq, b3])
    (hD.flip m o m o k) fun p => by simp only [Q, hD.flip m o m o, hN.flip m o m o]
  --> w : IsWavefunction fun x => glue P Q (coords x)
  intro claim
  --> claim : Claim E  ⊢ False
  refine ((claim_iff hL w E).1 (claim _ w)).not_gt (sum_neg (fun d _ => sum_neg (fun c _ => sum_neg
    (fun b _ => sum_neg (fun a _ => ?_) (by simp)) (by simp)) (by simp)) (by simp))
  --> d : ℕ;  x✝³ : d ∈ range 2;  c : ℕ;  x✝² : c ∈ range 2;  b : ℕ;  x✝¹ : b ∈ range 2;  a : ℕ
  --> x✝ : a ∈ range 2
  --> ⊢ (J4 fun p => excess E (fun x => glue P Q (coords x)) (cfg (flip4 (sg a) (sg b) (sg c) (sg d) (fold p)))) < 0
  have ha := sign_sg a; have hb := sign_sg b; have hc := sign_sg c; have hd := sign_sg d
  --> ha : Sign (sg a);  hb : Sign (sg b);  hc : Sign (sg c);  hd : Sign (sg d)
  generalize sg a = a at ha; generalize sg b = b at hb; generalize sg c = c at hc; generalize sg d = d at hd
  --> x✝³ : d✝ ∈ range 2;  x✝² : c✝ ∈ range 2;  x✝¹ : b✝ ∈ range 2;  x✝ : a✝ ∈ range 2;  a : ℝ;  ha : Sign a
  --> b : ℝ;  hb : Sign b;  c : ℝ;  hc : Sign c;  d : ℝ;  hd : Sign d
  --> ⊢ (J4 fun p => excess E (fun x => glue P Q (coords x)) (cfg (flip4 a b c d (fold p)))) < 0
  rw [J4_add ((continuous_dens _ _ (sD.of_le (by simp))).comp' continuous_fold)
    ((continuous_dens _ _ (sN.of_le (by simp))).comp' continuous_fold)] at hk
  --> hk : (J4 fun p => … + …) < 0
  refine lt_of_eq_of_lt ?_ (mul_neg_of_pos_of_neg (sq_pos_iff.2 s0) hk)
  --> ⊢ … = sin (statistics * (π / 2)) ^ 2 * J4 fun p => dens (1 / aspect ^ 2) E (fun p => FD (squeeze k p)) (fold p) + dens (1 / aspect ^ 2) E (fun p => FN (squeeze k p)) (fold p)
  have mul : ∀ (r) (G : X4 → ℝ), r * J4 G = J4 fun p => r * G p := by simp [J4, J_mul]
  rw [mul]
  --> ⊢ … = J4 fun p => sin (statistics * (π / 2)) ^ 2 * (… + …)
  refine J4_congr (F := fun p => excess E _ (cfg (flip4 a b c d p)))
    (G := fun p => _ * (dens _ E _ p + dens _ E _ p)) fun u s v t hu hs hv ht => ?_
  --> u s v t : ℝ;  hu : u ∈ Set.Ioc 0 1;  hs : s ∈ Set.Ioc 0 1;  hv : v ∈ Set.Ioc 0 1
  --> ht : t ∈ Set.Ioc 0 1
  --> ⊢ excess E (fun x => glue P Q (coords x)) (cfg (flip4 a b c d ((u, s), v, t))) = sin (statistics * (π / 2)) ^ 2 * (dens (1 / aspect ^ 2) E (fun p => FD (squeeze k p)) ((u, s), v, t) + dens (1 / aspect ^ 2) E (fun p => FN (squeeze k p)) ((u, s), v, t))
  let l := fun z : ℂ => ContinuousLinearMap.toSpanSingleton ℝ z
  have hl : ∀ z x, l z x = x * z := fun _ _ => rfl
  clear_value l
  let q := phase (a * c * (statistics * (π / 2)))
  rw [gauge hL (w.1.differentiable (by simp)) ha hb hc hd hu.1 (f := fun p =>
    l (1 - q * (cos (statistics * (π / 2)) : ℝ)) (FD (squeeze k p)) +
      l (-q * (sin (statistics * (π / 2)) : ℝ)) (FN (squeeze k p)))]
  --> ⊢ densC (1 / aspect ^ 2) E (fun p => (l (1 - q * ↑(cos (statistics * (π / 2))))) (FD (squeeze k p)) + (l (-q * ↑(sin (statistics * (π / 2))))) (FN (squeeze k p))) ((u, s), v, t) = …
  · have n : ∀ x y, ‖l (1 - q * (cos (statistics * (π / 2)) : ℝ)) x +
        l (-q * (sin (statistics * (π / 2)) : ℝ)) y‖ ^ 2 = sin (statistics * (π / 2)) ^ 2 * (x ^ 2 + y ^ 2) := by
      intro x y
      --> x y : ℝ
      simp only [hl, q, Complex.sq_norm, Complex.normSq_apply]
      generalize statistics * (π / 2) = θ
      --> θ : ℝ
      --> ⊢ (↑x * (1 - phase (a * c * θ) * ↑(cos θ)) + ↑y * (-phase (a * c * θ) * ↑(sin θ))).re * (↑x * (1 - phase (a * c * θ) * ↑(cos θ)) + ↑y * (-phase (a * c * θ) * ↑(sin θ))).re + (↑x * (1 - phase (a * c * θ) * ↑(cos θ)) + ↑y * (-phase (a * c * θ) * ↑(sin θ))).im * (↑x * (1 - phase (a * c * θ) * ↑(cos θ)) + ↑y * (-phase (a * c * θ) * ↑(sin θ))).im = sin θ ^ 2 * (x ^ 2 + y ^ 2)
      have := sin_sq_add_cos_sq θ
      --> this : sin θ ^ 2 + cos θ ^ 2 = 1
      rcases ha with rfl | rfl <;> rcases hc with rfl | rfl <;>
        simp [-Complex.ofReal_cos, -Complex.ofReal_sin] <;> clear * - this <;> grind
    simp only [densC, dens, D_linear _ _ (sD.differentiable (by simp)) (sN.differentiable (by simp)), n]
    ring
  --> ⊢ (fun p => (l (1 - q * ↑(cos (statistics * (π / 2))))) (FD (squeeze k p)) + (l (-q * ↑(sin (statistics * (π / 2))))) (FN (squeeze k p))) =ᶠ[𝓝 ((u, s), v, t)] fun p => phase (statistics * a * c * arctan (p.2.1 / (aspect * p.1.1))) * glue P Q (coords (cfg (flip4 a b c d p)))
  · have o : IsOpen {p : X4 | 0 < p.1.1 ∧ 0 < p.2.1 ∧ radius p < 5} := by
      unfold radius; /-> ⊢ IsOpen {p | 0 < p.1.1 ∧ 0 < p.2.1 ∧ p.1.1 ^ 2 + (p.1.2 - 1) ^ 2 + p.2.1 ^ 2 + (p.2.2 - 1) ^ 2 < 5} -/ refine .and ?_ (.and ?_ ?_) <;> exact isOpen_lt (by fun_prop) (by fun_prop)
    filter_upwards [o.mem_nhds ⟨hu.1, hv.1, by
      --> ⊢ radius ((u, s), v, t) < 5
      simp only [radius]; nlinarith [hu.1, hu.2, hs.1, hs.2, hv.1, hv.2, ht.1, ht.2]⟩] with p hp
    --> p : X4;  hp : 0 < p.1.1 ∧ 0 < p.2.1 ∧ radius p < 5
    --> ⊢ (l (1 - q * ↑(cos (statistics * (π / 2))))) (FD (squeeze k p)) + (l (-q * ↑(sin (statistics * (π / 2))))) (FN (squeeze k p)) = phase (statistics * a * c * arctan (p.2.1 / (aspect * p.1.1))) * glue P Q (coords (cfg (flip4 a b c d p)))
    rw [show coords (cfg _) = _ from (cfgEquiv hL).symm_apply_apply _, glue_flip hL ha hb hc hd hp.1 hp.2.1 hp.2.2]
    --> ⊢ … = ↑(P (flip4 a b c d p)) - phase (a * c * (statistics * (π / 2))) * ↑(Q (flip4 a b c d p))
    simp only [P, Q, q, hl, hD.flip ha hb hc hd, hN.flip ha hb hc hd, Complex.ofReal_add, Complex.ofReal_mul]
    --> ⊢ ↑(FD (squeeze k p)) * (1 - … * ↑(cos (statistics * (π / 2)))) + ↑(FN (squeeze k p)) * (-phase (a * c * (statistics * (π / 2))) * ↑(sin (statistics * (π / 2)))) = ↑(FD (squeeze k p)) - phase (a * c * (statistics * (π / 2))) * (↑(cos (statistics * (π / 2))) * ↑(FD (squeeze k p)) + ↑(sin (statistics * (π / 2))) * ↑(FN (squeeze k p)))
    ring

end Anyon
end

/-! # A fast upper bound on the double sums `HL` and `HU`

The sums are symmetric, so each row needs only its earlier columns. Where those are far, `1 / (A + λ)` is at most
its Taylor polynomial of any even degree, so they enter only through their moments, which rows can share. -/
noncomputable section
namespace Anyon
open Finset

def block (s : ℕ) (f : ℕ → ℝ) (L : ℕ) : ℝ := ∑ l ∈ range s, f (s * L + l)

lemma sum_block (s n f) : ∑ L ∈ range n, block s f L = ∑ l ∈ range (s * n), f l := by
  induction n with
  --> ⊢ ∑ L ∈ range 0, block s f L = ∑ l ∈ range (s * 0), f l
  | zero => simp
  --> ih : ∑ L ∈ range n, block s f L = ∑ l ∈ range (s * n), f l
  --> ⊢ ∑ L ∈ range (n + 1), block s f L = ∑ l ∈ range (s * (n + 1)), f l
  | succ n ih => rw [sum_range_succ, ih, mul_add_one, sum_range_add, block]

def pre (f : ℕ → ℝ) (c : ℕ) : ℝ :=
  ∑ C ∈ range (c / 8), block 8 f C + ∑ L ∈ range (c % 8), f (8 * (c / 8) + L)

lemma pre_eq (f c) : pre f c = ∑ L ∈ range c, f L := by
  rw [pre, sum_block, ← sum_range_add, Nat.div_add_mod]

lemma sum_half (n : ℕ) (T : ℕ → ℕ → ℝ) (h : ∀ i j, T i j = T j i) :
    ∑ i ∈ range n, ∑ j ∈ range n, T i j = 2 * ∑ i ∈ range n, (∑ j ∈ range i, T i j + T i i / 2) := by
  induction n with
  --> ⊢ ∑ i ∈ range 0, ∑ j ∈ range 0, T i j = 2 * ∑ i ∈ range 0, (∑ j ∈ range i, T i j + T i i / 2)
  | zero => simp
  --> ih : ∑ i ∈ range n, ∑ j ∈ range n, T i j = 2 * ∑ i ∈ range n, (∑ j ∈ range i, T i j + T i i / 2)
  --> ⊢ ∑ i ∈ range (n + 1), ∑ j ∈ range (n + 1), T i j = 2 * ∑ i ∈ range (n + 1), (∑ j ∈ range i, T i j + T i i / 2)
  | succ n ih => simp only [sum_range_succ, sum_add_distrib, h _ n] at *; /-> ih : ∑ i ∈ range n, ∑ j ∈ range n, T i j = 2 * (∑ x ∈ range n, ∑ j ∈ range x, T x j + ∑ x ∈ range n, T x x / 2)  ⊢ ∑ x ∈ range n, ∑ j ∈ range n, T x j + ∑ j ∈ range n, T n j + (∑ j ∈ range n, T n j + T n n) = 2 * (∑ x ∈ range n, ∑ j ∈ range x, T x j + ∑ j ∈ range n, T n j + (∑ x ∈ range n, T x x / 2 + T n n / 2)) -/ linarith

def upto (f : ℕ → ℝ) (cut K : ℕ) : ℝ := if K < cut then pre f K + f K * 0.5 else pre f cut

def near (f : ℕ → ℝ) (first count : ℕ) : ℝ := ∑ l ∈ range count, f (first + l) + f (first + count) * 0.5

/-- The part of a row that stands for itself and its mirror image. -/
def half (s : ℕ) (f : ℕ → ℝ) (cut K k : ℕ) : ℝ :=
  pre (block s f) K + if K < cut then block s f K * 0.5 else near f (s * K) k

lemma sum_rows (s nb : ℕ) (cut : ℕ → ℕ) (T : ℕ → ℕ → ℝ) (h : ∀ i j, T i j = T j i) :
    ∑ k ∈ range (s * nb), ∑ l ∈ range (s * nb), T k l =
      2 * ∑ K ∈ range nb, ∑ k ∈ range s, half s (T (s * K + k)) (cut K) K k := by
  simp only [← sum_block]
  --> ⊢ ∑ L ∈ range nb, block s (fun l => ∑ L ∈ range nb, block s (T l) L) L = …
  have := sum_half nb (fun K L => ∑ k ∈ range s, block s (T (s * K + k)) L)
    fun K L => by unfold block; rw [sum_comm]; /-> K L : ℕ  ⊢ ∑ y ∈ range s, ∑ x ∈ range s, T (s * K + x) (s * L + y) = ∑ k ∈ range s, ∑ l ∈ range s, T (s * L + k) (s * K + l) -/ simp only [h (s * K + _)]
  --> this : ∑ i ∈ range nb, ∑ j ∈ range nb, ∑ k ∈ range s, block s (T (s * i + k)) j = 2 * ∑ i ∈ range nb, (∑ j ∈ range i, ∑ k ∈ range s, block s (T (s * i + k)) j + (∑ k ∈ range s, block s (T (s * i + k)) i) / 2)
  refine Eq.trans (sum_congr rfl fun K _ => sum_comm) (this.trans (congrArg _ (sum_congr rfl fun K _ => ?_)))
  --> K : ℕ;  x✝ : K ∈ range nb
  --> ⊢ ∑ j ∈ range K, ∑ k ∈ range s, block s (T (s * K + k)) j + (∑ k ∈ range s, block s (T (s * K + k)) K) / 2 = …
  simp only [half, pre_eq, sum_add_distrib]
  --> ⊢ … = ∑ x ∈ range s, ∑ L ∈ range K, block s (T (s * K + x)) L + ∑ x ∈ range s, if K < cut K then block s (T (s * K + x)) K * 0.5 else near (T (s * K + x)) (s * K) x
  rw [sum_comm]; congr 1
  --> ⊢ (∑ k ∈ range s, block s (T (s * K + k)) K) / 2 = ∑ x ∈ range s, if K < cut K then block s (T (s * K + x)) K * 0.5 else near (T (s * K + x)) (s * K) x
  split_ifs
  --> h✝ : K < cut K
  --> ⊢ (∑ k ∈ range s, block s (T (s * K + k)) K) / 2 = ∑ x ∈ range s, block s (T (s * K + x)) K * 0.5
  · rw [← sum_mul]; /-> ⊢ (∑ k ∈ range s, block s (T (s * K + k)) K) / 2 = (∑ i ∈ range s, block s (T (s * K + i)) K) * 0.5 -/ ring
  --> h✝ : ¬K < cut K
  --> ⊢ (∑ k ∈ range s, block s (T (s * K + k)) K) / 2 = ∑ x ∈ range s, near (T (s * K + x)) (s * K) x
  · simp only [block, near]
    --> ⊢ (∑ k ∈ range s, ∑ l ∈ range s, T (s * K + k) (s * K + l)) / 2 = ∑ x ∈ range s, (∑ l ∈ range x, T (s * K + x) (s * K + l) + T (s * K + x) (s * K + x) * 0.5)
    rw [sum_half s (fun k l => T (s * K + k) (s * K + l)) fun _ _ => h _ _, mul_div_cancel_left₀ _ two_ne_zero]
    --> ⊢ ∑ i ∈ range s, (∑ j ∈ range i, T (s * K + i) (s * K + j) + T (s * K + i) (s * K + i) / 2) = …
    exact sum_congr rfl fun _ _ => by ring

lemma index_lt {s nb K k : ℕ} (hK : K < nb) (hk : k < s) : s * K + k < s * nb := by nlinarith

lemma half_congr {s nb K k : ℕ} (hK : K < nb) (hk : k < s) {f g : ℕ → ℝ} (h : ∀ l < s * nb, f l = g l) (cut) :
    half s f cut K k = half s g cut K k := by
  have b : ∀ L < nb, block s f L = block s g L := fun L hL =>
    sum_congr rfl fun l hl => h _ (index_lt hL (mem_range.1 hl))
  simp only [half, pre_eq, near, b K hK, h _ (index_lt hK hk)]
  --> ⊢ (∑ L ∈ range K, block s f L + if K < cut then block s g K * 0.5 else ∑ l ∈ range k, f (s * K + l) + g (s * K + k) * 0.5) = ∑ L ∈ range K, block s g L + if K < cut then block s g K * 0.5 else ∑ l ∈ range k, g (s * K + l) + g (s * K + k) * 0.5
  rw [sum_congr rfl fun L hL => b L ((mem_range.1 hL).trans hK),
    sum_congr rfl fun l hl => h _ (index_lt hK ((mem_range.1 hl).trans hk))]

lemma half_mul (s) (p : ℝ) (f cut K k) : half s (fun l => p * f l) cut K k = p * half s f cut K k := by
  simp only [half, pre_eq, near, block, ← mul_sum]; /-> ⊢ (p * ∑ i ∈ range K, ∑ i_1 ∈ range s, f (s * i + i_1) + if K < cut then (p * ∑ i ∈ range s, f (s * K + i)) * 0.5 else p * ∑ i ∈ range k, f (s * K + i) + p * f (s * K + k) * 0.5) = p * (∑ L ∈ range K, ∑ l ∈ range s, f (s * L + l) + if K < cut then (∑ i ∈ range s, f (s * K + i)) * 0.5 else ∑ i ∈ range k, f (s * K + i) + f (s * K + k) * 0.5) -/ split_ifs <;> ring
lemma half_add (s) (f g : ℕ → ℝ) (cut K k) :
    half s (fun l => f l + g l) cut K k = half s f cut K k + half s g cut K k := by
  simp only [half, pre_eq, near, block, sum_add_distrib]; split_ifs <;> ring

def horner (c : ℕ → ℝ) (r : ℝ) (h : ℕ) : ℝ :=
  r * (if h = 0 then c 0 else c 0 + r * (c 1 + r * (if h = 1 then c 2 else c 2 + r * (c 3 +
  r * (if h = 2 then c 4 else c 4 + r * (c 5 + r * (if h = 3 then c 6 else c 6 + r * (c 7 +
  r * (if h = 4 then c 8 else c 8 + r * (c 9 + r * (if h = 5 then c 10 else c 10 + r * (c 11 +
  r * (if h = 6 then c 12 else c 12 + r * (c 13 + r * (if h = 7 then c 14 else c 14 + r * (c 15 +
  r * c 16))))))))))))))))

lemma horner_eq (c r h) : horner c r h = ∑ m ∈ range (2 * min h 8 + 1), r ^ (m + 1) * c m := by
  rcases h with _ | _ | _ | _ | _ | _ | _ | _ | h <;> simp [horner, sum_range_succ] <;> ring

lemma taylor_ge {A x : ℝ} (hA : 0 < A) (hx : 0 ≤ x) (h h' : ℕ) :
    1 / (A + x) ≤ ∑ m ∈ range (2 * h + 1), if 2 * h' < m then 0 else (1 / A) ^ (m + 1) * (-x) ^ m := by
  have e : ∀ P, ∑ m ∈ range P, (1 / A) ^ (m + 1) * (-x) ^ m = (1 - (1 / A) ^ P * (-x) ^ P) / (A + x) := by
    intro P
    --> P : ℕ
    induction P with
    --> ⊢ ∑ m ∈ range 0, (1 / A) ^ (m + 1) * (-x) ^ m = (1 - (1 / A) ^ 0 * (-x) ^ 0) / (A + x)
    | zero => simp
    --> ih : ∑ m ∈ range P, (1 / A) ^ (m + 1) * (-x) ^ m = (1 - (1 / A) ^ P * (-x) ^ P) / (A + x)
    --> ⊢ ∑ m ∈ range (P + 1), (1 / A) ^ (m + 1) * (-x) ^ m = (1 - (1 / A) ^ (P + 1) * (-x) ^ (P + 1)) / (A + x)
    | succ P ih => rw [sum_range_succ, ih, pow_succ, pow_succ]; field_simp; /-> ⊢ A * (1 - (1 / A) ^ P * (-x) ^ P) + (1 / A) ^ P * (-x) ^ P * (A + x) = A - -((1 / A) ^ P * x * (-x) ^ P) -/ ring
  rw [sum_ite, sum_const_zero, zero_add,
    show {m ∈ range (2 * h + 1) | ¬2 * h' < m} = range (2 * min h h' + 1) by ext m; simp; /-> m : ℕ  ⊢ m ≤ 2 * h ∧ m ≤ 2 * h' ↔ m ≤ 2 * min h h' -/ omega,
    e, Odd.neg_pow ⟨_, rfl⟩, mul_neg, sub_neg_eq_add]
  --> ⊢ 1 / (A + x) ≤ (1 + (1 / A) ^ (2 * min h h' + 1) * x ^ (2 * min h h' + 1)) / (A + x)
  gcongr; /-> ⊢ 1 ≤ 1 + (1 / A) ^ (2 * min h h' + 1) * x ^ (2 * min h h' + 1) -/ exact le_add_of_nonneg_right (by positivity)

def moment (s : ℕ) (c lam y : ℕ → ℝ) (col : ℕ → ℕ) (m q L : ℕ) : ℝ :=
  if 2 * col L < m then 0 else if q = 0 then block s (fun l => c l * (-lam l) ^ m) L
  else if q = 1 then block s (fun l => -2 * (c l * (-lam l) ^ m) * y l) L
  else block s (fun l => c l * (-lam l) ^ m * y l ^ 2) L

def fast (s : ℕ) (c lam y : ℕ → ℝ) (col : ℕ → ℕ) (A t : ℝ) (h cut K k : ℕ) : ℝ :=
  let far := horner (fun m => upto (moment s c lam y col m 2) cut K +
    t * (upto (moment s c lam y col m 1) cut K + t * upto (moment s c lam y col m 0) cut K)) (1 / A) h
  if K < cut then far
  else far + near (fun l => c l * (y l - t) ^ 2 / (A + lam l)) (s * cut) (s * (K - cut) + k)

lemma fast_ge {s nb K k : ℕ} (hK : K < nb) {c lam : ℕ → ℝ} (hc : ∀ l < s * nb, 0 ≤ c l)
    (hl : ∀ l < s * nb, 0 ≤ lam l) {A p : ℝ} {cut : ℕ} (ok : cut = 0 ∨ 0 < A ∧ 0 ≤ p) (y col t h) :
    p * half s (fun l => c l * (y l - t) ^ 2 / (A + lam l)) cut K k ≤
      p * fast s c lam y col A t h cut K k := by
  have split : ∀ f, half s f cut K k = if K < cut then upto (block s f) cut K
      else upto (block s f) cut K + near f (s * cut) (s * (K - cut) + k) := fun f => by
    --> f : ℕ → ℝ
    --> ⊢ half s f cut K k = if K < cut then upto (block s f) cut K else upto (block s f) cut K + near f (s * cut) (s * (K - cut) + k)
    unfold half upto; split_ifs with h
    --> h : K < cut  ⊢ pre (block s f) K + block s f K * 0.5 = pre (block s f) K + block s f K * 0.5
    · rfl
    --> h : ¬K < cut
    --> ⊢ pre (block s f) K + near f (s * K) k = pre (block s f) cut + near f (s * cut) (s * (K - cut) + k)
    obtain ⟨d, rfl⟩ := Nat.exists_eq_add_of_le (not_lt.1 h)
    --> d : ℕ;  hK : cut + d < nb;  h : ¬cut + d < cut
    --> ⊢ pre (block s f) (cut + d) + near f (s * (cut + d)) k = pre (block s f) cut + near f (s * cut) (s * (cut + d - cut) + k)
    simp only [pre_eq, sum_block, near, Nat.add_sub_cancel_left]
    --> ⊢ ∑ l ∈ range (s * (cut + d)), f l + (∑ l ∈ range k, f (s * (cut + d) + l) + f (s * (cut + d) + k) * 0.5) = ∑ l ∈ range (s * cut), f l + (∑ x ∈ range (s * d + k), f (s * cut + x) + f (s * cut + (s * d + k)) * 0.5)
    simp only [mul_add, sum_range_add, add_assoc]
  rw [split]
  --> ⊢ (p * if K < cut then upto (block s fun l => c l * (y l - t) ^ 2 / (A + lam l)) cut K else upto (block s fun l => c l * (y l - t) ^ 2 / (A + lam l)) cut K + near … (s * cut) (s * (K - cut) + k)) ≤ …
  rcases ok with rfl | ⟨hA, hp⟩
  --> split : ∀ (f : ℕ → ℝ), half s f 0 K k = if K < 0 then upto (block s f) 0 K else upto (block s f) 0 K + near f (s * 0) (s * (K - 0) + k)
  --> ⊢ (p * if K < 0 then upto … 0 K else upto … 0 K + near … (s * 0) (s * (K - 0) + k)) ≤ p * fast s c lam y col A t h 0 K k
  · simp [fast, upto, pre_eq, horner_eq]
  --> hA : 0 < A;  hp : 0 ≤ p
  refine mul_le_mul_of_nonneg_left ?_ hp
  --> ⊢ (if K < cut then … else …) ≤ fast s c lam y col A t h cut K k
  have b : ∀ L < nb, block s (fun l => c l * (y l - t) ^ 2 / (A + lam l)) L ≤
      ∑ m ∈ range (2 * min h 8 + 1), (1 / A) ^ (m + 1) * (moment s c lam y col m 2 L +
        t * (moment s c lam y col m 1 L + t * moment s c lam y col m 0 L)) := fun L hL => by
    --> L : ℕ;  hL : L < nb
    --> ⊢ block s … L ≤ ∑ m ∈ range (2 * min h 8 + 1), (1 / A) ^ (m + 1) * (moment s c lam y col m 2 L + t * (moment s c lam y col m 1 L + t * moment s c lam y col m 0 L))
    refine le_trans (sum_le_sum fun l h' => (div_eq_mul_one_div _ _).le.trans (mul_le_mul_of_nonneg_left
      (taylor_ge hA (hl _ (index_lt hL (mem_range.1 h'))) (min h 8) (col L))
      (mul_nonneg (hc _ (index_lt hL (mem_range.1 h'))) (sq_nonneg _)))) (le_of_eq ?_)
    --> ⊢ (∑ i ∈ range s, c (s * L + i) * (y (s * L + i) - t) ^ 2 * ∑ m ∈ range (2 * min h 8 + 1), if 2 * col L < m then 0 else (1 / A) ^ (m + 1) * (-lam (s * L + i)) ^ m) = …
    simp only [mul_sum]; rw [sum_comm]; refine sum_congr rfl fun m _ => ?_
    --> m : ℕ;  x✝ : m ∈ range (2 * min h 8 + 1)
    --> ⊢ (∑ x ∈ range s, c (s * L + x) * (y (s * L + x) - t) ^ 2 * if 2 * col L < m then 0 else (1 / A) ^ (m + 1) * (-lam (s * L + x)) ^ m) = …
    by_cases z : 2 * col L < m
    --> z : 2 * col L < m
    · simp [moment, z]
    --> z : ¬2 * col L < m
    simp only [moment, z, if_false, if_true, OfNat.ofNat_ne_zero, OfNat.ofNat_ne_one, one_ne_zero, block,
      mul_sum, ← sum_add_distrib]
    --> ⊢ ∑ x ∈ range s, … * ((1 / A) ^ (m + 1) * (-lam (s * L + x)) ^ m) = ∑ i ∈ range s, (1 / A) ^ (m + 1) * (c (s * L + i) * (-lam (s * L + i)) ^ m * y (s * L + i) ^ 2 + t * (-2 * (c (s * L + i) * (-lam (s * L + i)) ^ m) * y (s * L + i) + t * (c (s * L + i) * (-lam (s * L + i)) ^ m)))
    exact sum_congr rfl fun _ _ => by ring
  have B := fun C (hC : C ≤ K) => (sum_le_sum fun L hL => b L ((mem_range.1 hL).trans (hC.trans_lt hK))).trans_eq sum_comm
  --> B : ∀ C ≤ K, ∑ i ∈ range C, block s (fun l => c l * (y l - t) ^ 2 / (A + lam l)) i ≤ ∑ y_1 ∈ range (2 * min h 8 + 1), ∑ x ∈ range C, (1 / A) ^ (y_1 + 1) * (moment s c lam y col y_1 2 x + t * (moment s c lam y col y_1 1 x + t * moment s c lam y col y_1 0 x))
  simp only [← mul_sum, sum_add_distrib] at B
  --> B : ∀ C ≤ K, … ≤ ∑ x ∈ range (2 * min h 8 + 1), (1 / A) ^ (x + 1) * (∑ x_1 ∈ range C, moment s c lam y col x 2 x_1 + t * (∑ x_1 ∈ range C, moment s c lam y col x 1 x_1 + t * ∑ i ∈ range C, moment s c lam y col x 0 i))
  simp only [fast, horner_eq, upto, pre_eq]
  split_ifs with z
  --> z : K < cut
  --> ⊢ ∑ L ∈ range K, block s … L + block s (fun l => c l * (y l - t) ^ 2 / (A + lam l)) K * 0.5 ≤ ∑ x ∈ range (2 * min h 8 + 1), (1 / A) ^ (x + 1) * (∑ L ∈ range K, moment s c lam y col x 2 L + moment s c lam y col x 2 K * 0.5 + t * (∑ L ∈ range K, moment s c lam y col x 1 L + moment s c lam y col x 1 K * 0.5 + t * (∑ L ∈ range K, moment s c lam y col x 0 L + moment s c lam y col x 0 K * 0.5)))
  · refine (add_le_add (B K le_rfl) (mul_le_mul_of_nonneg_right (b K hK) (by norm_num))).trans_eq ?_
    --> ⊢ ∑ x ∈ range (2 * min h 8 + 1), (1 / A) ^ (x + 1) * (∑ x_1 ∈ range K, moment s c lam y col x 2 x_1 + t * (∑ x_1 ∈ range K, moment s c lam y col x 1 x_1 + t * ∑ i ∈ range K, moment s c lam y col x 0 i)) + (∑ m ∈ range (2 * min h 8 + 1), (1 / A) ^ (m + 1) * (moment s c lam y col m 2 K + t * (moment s c lam y col m 1 K + t * moment s c lam y col m 0 K))) * 0.5 = …
    rw [sum_mul, ← sum_add_distrib]; /-> ⊢ ∑ x ∈ range (2 * min h 8 + 1), (… + (1 / A) ^ (x + 1) * (moment s c lam y col x 2 K + t * (moment s c lam y col x 1 K + t * moment s c lam y col x 0 K)) * 0.5) = … -/ exact sum_congr rfl fun _ _ => by ring
  --> z : ¬K < cut
  --> ⊢ ∑ L ∈ range cut, block s … L + near (fun l => c l * (y l - t) ^ 2 / (A + lam l)) (s * cut) (s * (K - cut) + k) ≤ ∑ x ∈ range (2 * min h 8 + 1), (1 / A) ^ (x + 1) * (∑ L ∈ range cut, moment s c lam y col x 2 L + t * (∑ L ∈ range cut, moment s c lam y col x 1 L + t * ∑ L ∈ range cut, moment s c lam y col x 0 L)) + near (fun l => c l * (y l - t) ^ 2 / (A + lam l)) (s * cut) (s * (K - cut) + k)
  · exact add_le_add (B cut (not_lt.1 z)) le_rfl

/-! Where both modes are far below `a`, we expand in both. -/

lemma exp_le_taylor (N : ℕ) {u : ℝ} (hu : 0 ≤ u) :
    0 ≤ (-1) ^ N * (Real.exp (-u) - ∑ m ∈ range N, (-u) ^ m / m.factorial) := …  -- left out, as it's proved elsewhere

open MeasureTheory in
lemma taylor2_ge {a x y : ℝ} (ha : 0 < a) (hx : 0 ≤ x) (hy : 0 ≤ y) (h p q : ℕ) :
    1 / (a + x + y) ≤ ∑ m ∈ range (2 * h + 1), ∑ k ∈ range (2 * h + 1), (m + k).choose m * (1 / a) ^ (m + k + 1) *
      ((if 2 * p < m then 0 else (-x) ^ m) * if 2 * q < k then 0 else (-y) ^ k) := by
  have G : ∀ a > (0:ℝ), ∀ n : ℕ, ∫ t in Set.Ioi 0, t ^ n * Real.exp (-(a * t)) = (1 / a) ^ (n + 1) * n.factorial :=
    fun a ha n => by
      --> ha✝ : 0 < a✝;  ha : a > 0;  n : ℕ
      --> ⊢ ∫ (t : ℝ) in Set.Ioi 0, t ^ n * Real.exp (-(a * t)) = (1 / a) ^ (n + 1) * ↑n.factorial
      have := Real.integral_rpow_mul_exp_neg_mul_Ioi (Nat.cast_add_one_pos n) ha
      --> this : ∫ (t : ℝ) in Set.Ioi 0, t ^ (↑n + 1 - 1) * Real.exp (-(a * t)) = (1 / a) ^ (↑n + 1) * Real.Gamma (↑n + 1)
      rw [Real.Gamma_nat_eq_factorial, add_sub_cancel_right] at this
      --> this : ∫ (t : ℝ) in Set.Ioi 0, t ^ ↑n * Real.exp (-(a * t)) = (1 / a) ^ (↑n + 1) * ↑n.factorial
      exact_mod_cast this
  have I : ∀ (n : ℕ) (c : ℝ), Integrable (fun t => c * (t ^ n * Real.exp (-(a * t)))) (volume.restrict (Set.Ioi 0)) :=
    fun n c => (Integrable.of_integral_ne_zero (by rw [G a ha]; positivity)).const_mul c
  have T : ∀ x ≥ (0:ℝ), ∀ p, ∀ t > (0:ℝ), Real.exp (-(x * t)) ≤
      ∑ m ∈ range (2 * h + 1), (if 2 * p < m then 0 else (-x) ^ m) * (t ^ m / m.factorial) := fun x hx p t ht => by
    --> hx✝ : 0 ≤ x✝;  hx : x ≥ 0;  t : ℝ;  ht : t > 0
    --> ⊢ Real.exp (-(x * t)) ≤ ∑ m ∈ range (2 * h + 1), (if 2 * p < m then 0 else (-x) ^ m) * (t ^ m / ↑m.factorial)
    simp only [ite_mul, zero_mul, ← mul_div_assoc, ← mul_pow, neg_mul, ite_div, zero_div]
    --> ⊢ Real.exp (-(x * t)) ≤ ∑ x_1 ∈ range (2 * h + 1), if 2 * p < x_1 then 0 else (-(x * t)) ^ x_1 / ↑x_1.factorial
    rw [sum_ite, sum_const_zero, zero_add,
      show {m ∈ range (2 * h + 1) | ¬2 * p < m} = range (2 * min h p + 1) by ext m; simp; /-> m : ℕ  ⊢ m ≤ 2 * h ∧ m ≤ 2 * p ↔ m ≤ 2 * min h p -/ omega]
    --> ⊢ Real.exp (-(x * t)) ≤ ∑ x_1 ∈ range (2 * min h p + 1), (-(x * t)) ^ x_1 / ↑x_1.factorial
    have := exp_le_taylor (2 * min h p + 1) (mul_nonneg hx ht.le)
    --> this : 0 ≤ (-1) ^ (2 * min h p + 1) * (Real.exp (-(x * t)) - ∑ m ∈ range (2 * min h p + 1), (-(x * t)) ^ m / ↑m.factorial)
    rw [Odd.neg_one_pow ⟨_, rfl⟩] at this; /-> this : 0 ≤ -1 * (Real.exp (-(x * t)) - ∑ m ∈ range (2 * min h p + 1), (-(x * t)) ^ m / ↑m.factorial) -/ linarith
  have Tx := T x hx p
  --> Tx : ∀ t > 0, Real.exp (-(x * t)) ≤ ∑ m ∈ range (2 * h + 1), (if 2 * p < m then 0 else (-x) ^ m) * (t ^ m / ↑m.factorial)
  have Ty := T y hy q
  --> Ty : ∀ t > 0, Real.exp (-(y * t)) ≤ ∑ m ∈ range (2 * h + 1), (if 2 * q < m then 0 else (-y) ^ m) * (t ^ m / ↑m.factorial)
  obtain ⟨X, hX⟩ : ∃ X : ℕ → ℝ, ∀ m, (if 2 * p < m then 0 else (-x) ^ m) = X m := ⟨_, fun _ => rfl⟩
  obtain ⟨Y, hY⟩ : ∃ X : ℕ → ℝ, ∀ m, (if 2 * q < m then 0 else (-y) ^ m) = X m := ⟨_, fun _ => rfl⟩
  simp only [hX, hY] at Tx Ty ⊢
  --> Tx : ∀ t > 0, Real.exp (-(x * t)) ≤ ∑ x ∈ range (2 * h + 1), X x * (t ^ x / ↑x.factorial)
  --> Ty : ∀ t > 0, Real.exp (-(y * t)) ≤ ∑ x ∈ range (2 * h + 1), Y x * (t ^ x / ↑x.factorial)
  --> ⊢ 1 / (a + x + y) ≤ ∑ x ∈ range (2 * h + 1), ∑ x_1 ∈ range (2 * h + 1), ↑((x + x_1).choose x) * (1 / a) ^ (x + x_1 + 1) * (X x * Y x_1)
  calc _ = ∫ t in Set.Ioi 0, t ^ 0 * Real.exp (-((a + x + y) * t)) := by rw [G _ (by positivity)]; /-> ⊢ 1 / (a + x + y) = (1 / (a + x + y)) ^ (0 + 1) * ↑(Nat.factorial 0) -/ simp
    _ ≤ ∫ t in Set.Ioi 0, ∑ m ∈ range (2 * h + 1), ∑ k ∈ range (2 * h + 1),
        X m * Y k / (m.factorial * k.factorial) * (t ^ (m + k) * Real.exp (-(a * t))) := by
      refine integral_mono_of_nonneg (.of_forall fun t => by simpa using (Real.exp_pos _).le)
        (integrable_finsetSum _ fun m _ => integrable_finsetSum _ fun k _ => I _ _)
        (ae_restrict_of_forall_mem measurableSet_Ioi fun t ht => ?_)
      --> t : ℝ;  ht : t ∈ Set.Ioi 0  ⊢ (fun t => …) t ≤ (fun t => …) t
      refine le_trans (le_of_eq ?_) ((mul_le_mul_of_nonneg_left (mul_le_mul_of_nonneg (Tx t ht) (Ty t ht)
        (Real.exp_pos _).le ((Real.exp_pos _).le.trans (Ty t ht))) (Real.exp_pos (-(a * t))).le).trans_eq ?_)
      --> ⊢ … = Real.exp (-(a * t)) * (Real.exp (-(x * t)) * Real.exp (-(y * t)))
      · simp only [← Real.exp_add]; /-> ⊢ t ^ 0 * Real.exp (-((a + x + y) * t)) = Real.exp (-(a * t) + (-(x * t) + -(y * t))) -/ ring_nf
      --> ⊢ Real.exp (-(a * t)) * ((∑ x ∈ range (2 * h + 1), X x * (t ^ x / ↑x.factorial)) * ∑ x ∈ range (2 * h + 1), Y x * (t ^ x / ↑x.factorial)) = …
      · rw [sum_mul_sum]; simp only [mul_sum]; /-> ⊢ ∑ x ∈ range (2 * h + 1), ∑ i ∈ range (2 * h + 1), Real.exp (-(a * t)) * (X x * (t ^ x / ↑x.factorial) * (Y i * (t ^ i / ↑i.factorial))) = … -/ exact sum_congr rfl fun _ _ => sum_congr rfl fun _ _ => by ring
    _ = _ := by
      rw [integral_finsetSum _ fun m _ => integrable_finsetSum _ fun k _ => I _ _]
      --> ⊢ ∑ i ∈ range (2 * h + 1), ∫ (a_1 : ℝ) in Set.Ioi 0, ∑ i_1 ∈ range (2 * h + 1), X i * Y i_1 / (↑i.factorial * ↑i_1.factorial) * (a_1 ^ (i + i_1) * Real.exp (-(a * a_1))) = …
      refine sum_congr rfl fun m _ => ?_
      --> m : ℕ;  x✝ : m ∈ range (2 * h + 1)
      --> ⊢ ∫ (a_1 : ℝ) in Set.Ioi 0, ∑ i ∈ range (2 * h + 1), X m * Y i / (↑m.factorial * ↑i.factorial) * (a_1 ^ (m + i) * Real.exp (-(a * a_1))) = ∑ x ∈ range (2 * h + 1), ↑((m + x).choose m) * (1 / a) ^ (m + x + 1) * (X m * Y x)
      rw [integral_finsetSum _ fun k _ => I _ _]
      --> ⊢ ∑ i ∈ range (2 * h + 1), ∫ (a_1 : ℝ) in Set.Ioi 0, … = …
      refine sum_congr rfl fun k _ => ?_
      --> k : ℕ;  x✝ : k ∈ range (2 * h + 1)
      --> ⊢ ∫ (a_1 : ℝ) in Set.Ioi 0, X m * Y k / (↑m.factorial * ↑k.factorial) * (a_1 ^ (m + k) * Real.exp (-(a * a_1))) = ↑((m + k).choose m) * (1 / a) ^ (m + k + 1) * (X m * Y k)
      rw [integral_const_mul, G a ha, Nat.cast_add_choose]; /-> ⊢ … * ((1 / a) ^ (m + k + 1) * ↑(m + k).factorial) = ↑(m + k).factorial / (↑m.factorial * ↑k.factorial) * (1 / a) ^ (m + k + 1) * (X m * Y k) -/ ring

def corner (s : ℕ) (c lam y : ℕ → ℝ) (col : ℕ → ℕ) (h K : ℕ) (a σ : ℝ) (G : ℕ → ℝ) : ℝ :=
  ∑ m ∈ range (2 * h + 1), ∑ k ∈ range (2 * h + 1), (m + k).choose m * (1 / a) ^ (m + k + 1) *
    ((pre (moment s c lam y col m 2) K + G m) * pre (moment s c lam y col k 0) K +
      σ * pre (moment s c lam y col m 1) K * pre (moment s c lam y col k 1) K)

lemma sum_mask (s K : ℕ) (col : ℕ → ℕ) (m) (f g : ℕ → ℝ) :
    ∑ L ∈ range K, (if 2 * col L < m then 0 else block s (fun l => f l * g l) L) =
      ∑ l ∈ range (s * K), f l * if 2 * col (l / s) < m then 0 else g l := by
  rw [← sum_block]; refine sum_congr rfl fun L _ => ?_
  --> L : ℕ;  x✝ : L ∈ range K
  --> ⊢ (if 2 * col L < m then 0 else block s (fun l => f l * g l) L) = block s (fun l => …) L
  have : ∀ l ∈ range s, (s * L + l) / s = L := fun l h => by
    --> l : ℕ;  h : l ∈ range s  ⊢ (s * L + l) / s = L
    rw [mem_range] at h; /-> h : l < s -/ rw [Nat.mul_add_div (by omega), Nat.div_eq_of_lt h, add_zero]
  simp +contextual only [block, this]; /-> ⊢ (if 2 * col L < m then 0 else ∑ x ∈ range s, f (s * L + x) * g (s * L + x)) = ∑ x ∈ range s, f (s * L + x) * if 2 * col L < m then 0 else g (s * L + x) -/ split_ifs <;> simp

lemma corner_ge {s K : ℕ} {c lam y w G : ℕ → ℝ} {col : ℕ → ℕ} {a σ : ℝ} {T : ℕ → ℕ → ℝ} (ha : 0 < a)
    (hl : ∀ l < s * K, 0 ≤ lam l)
    (hG : ∀ m, G m = ∑ l ∈ range (s * K), w l * if 2 * col (l / s) < m then 0 else (-lam l) ^ m)
    (hT : ∀ k < s * K, ∀ l < s * K, 0 ≤ T k l ∧ T k l * (a + lam k + lam l) =
      (c k * y k ^ 2 + w k) * c l + (c l * y l ^ 2 + w l) * c k + 8 * σ * (c k * y k) * (c l * y l)) (h) :
    ∑ k ∈ range (s * K), ∑ l ∈ range (s * K), T k l ≤ 2 * corner s c lam y col h K a σ G := by
  have M : ∀ q m, pre (moment s c lam y col m q) K = ∑ l ∈ range (s * K),
      (if q = 0 then c l else if q = 1 then -2 * (c l * y l) else c l * y l ^ 2) *
        if 2 * col (l / s) < m then 0 else (-lam l) ^ m := fun q m => by
    --> q m : ℕ
    --> ⊢ pre (moment s c lam y col m q) K = ∑ l ∈ range (s * K), (if q = 0 then c l else if q = 1 then -2 * (c l * y l) else c l * y l ^ 2) * if 2 * col (l / s) < m then 0 else (-lam l) ^ m
    rw [pre_eq, ← sum_mask]; refine sum_congr rfl fun L _ => ?_
    --> L : ℕ;  x✝ : L ∈ range K
    --> ⊢ moment s c lam y col m q L = if 2 * col L < m then 0 else block s (fun l => … * (-lam l) ^ m) L
    unfold moment; /-> ⊢ (if 2 * col L < m then 0 else if q = 0 then block s (fun l => c l * (-lam l) ^ m) L else if q = 1 then block s (fun l => -2 * (c l * (-lam l) ^ m) * y l) L else block s (fun l => c l * (-lam l) ^ m * y l ^ 2) L) = … -/ split_ifs <;> first | rfl | (congr 1; ext l; ring)
  have t := fun k hk l hl' => taylor2_ge ha (hl k hk) (hl l hl') h (col (k / s)) (col (l / s))
  --> t : ∀ k < s * K, ∀ l < s * K, 1 / (a + lam k + lam l) ≤ ∑ m ∈ range (2 * h + 1), ∑ k_1 ∈ range (2 * h + 1), ↑((m + k_1).choose m) * (1 / a) ^ (m + k_1 + 1) * ((if 2 * col (k / s) < m then 0 else (-lam k) ^ m) * if 2 * col (l / s) < k_1 then 0 else (-lam l) ^ k_1)
  obtain ⟨X, hX⟩ : ∃ X : ℕ → ℕ → ℝ, ∀ l m, (if 2 * col (l / s) < m then 0 else (-lam l) ^ m) = X l m := ⟨_, fun _ _ => rfl⟩
  obtain ⟨R, hR⟩ : ∃ R : ℕ → ℕ → ℝ, ∀ k l, ∑ m ∈ range (2 * h + 1), ∑ j ∈ range (2 * h + 1),
    (m + j).choose m * (1 / a) ^ (m + j + 1) * (X k m * X l j) = R k l := ⟨_, fun _ _ => rfl⟩
  simp only [hX, hR] at t M hG
  --> t : ∀ k < s * K, ∀ l < s * K, 1 / (a + lam k + lam l) ≤ R k l
  --> M : ∀ (q m : ℕ), pre (moment s c lam y col m q) K = ∑ x ∈ range (s * K), (if q = 0 then c x else if q = 1 then -2 * (c x * y x) else c x * y x ^ 2) * X x m
  --> hG : ∀ (m : ℕ), G m = ∑ x ∈ range (s * K), w x * X x m
  have sR : ∀ k l, R k l = R l k := fun k l => by
    --> k l : ℕ  ⊢ R k l = R l k
    rw [← hR, ← hR, sum_comm]
    --> ⊢ ∑ y ∈ range (2 * h + 1), ∑ x ∈ range (2 * h + 1), ↑((x + y).choose x) * (1 / a) ^ (x + y + 1) * (X k x * X l y) = ∑ m ∈ range (2 * h + 1), ∑ j ∈ range (2 * h + 1), ↑((m + j).choose m) * (1 / a) ^ (m + j + 1) * (X l m * X k j)
    exact sum_congr rfl fun m _ => sum_congr rfl fun j _ => by rw [Nat.choose_symm_add, add_comm j]; /-> m : ℕ;  x✝¹ : m ∈ range (2 * h + 1);  j : ℕ;  x✝ : j ∈ range (2 * h + 1)  ⊢ … * (X k j * X l m) = ↑((m + j).choose m) * (1 / a) ^ (m + j + 1) * (X l m * X k j) -/ ring
  have e : corner s c lam y col h K a σ G = ∑ k ∈ range (s * K), ∑ l ∈ range (s * K),
      ((c k * y k ^ 2 + w k) * c l + 4 * σ * (c k * y k) * (c l * y l)) * R k l := by
    simp only [corner, M, hG, ← hR, if_true, if_false, OfNat.ofNat_ne_zero, OfNat.ofNat_ne_one, one_ne_zero]
    simp only [← sum_add_distrib, mul_assoc σ, sum_mul_sum]
    simp only [← sum_product']
    simp only [mul_sum, ← sum_add_distrib]
    rw [sum_comm]; exact sum_congr rfl fun _ _ => sum_congr rfl fun _ _ => by ring
  rw [e, two_mul]; nth_rw 3 [sum_comm]
  --> ⊢ … ≤ ∑ k ∈ range (s * K), ∑ l ∈ range (s * K), ((c k * y k ^ 2 + w k) * c l + 4 * σ * (c k * y k) * (c l * y l)) * R k l + ∑ y_1 ∈ range (s * K), ∑ x ∈ range (s * K), ((c x * y x ^ 2 + w x) * c y_1 + 4 * σ * (c x * y x) * (c y_1 * y y_1)) * R x y_1
  simp only [← sum_add_distrib]
  --> ⊢ … ≤ ∑ x ∈ range (s * K), ∑ x_1 ∈ range (s * K), (((c x * y x ^ 2 + w x) * c x_1 + 4 * σ * (c x * y x) * (c x_1 * y x_1)) * R x x_1 + ((c x_1 * y x_1 ^ 2 + w x_1) * c x + 4 * σ * (c x_1 * y x_1) * (c x * y x)) * R x_1 x)
  gcongr with k hk l hl'
  --> k : ℕ;  hk : k ∈ range (s * K);  l : ℕ;  hl' : l ∈ range (s * K)
  --> ⊢ T k l ≤ ((c k * y k ^ 2 + w k) * c l + 4 * σ * (c k * y k) * (c l * y l)) * R k l + ((c l * y l ^ 2 + w l) * c k + 4 * σ * (c l * y l) * (c k * y k)) * R l k
  rw [mem_range] at hk hl'
  --> hk : k < s * K;  hl' : l < s * K
  obtain ⟨T0, T1⟩ := hT k hk l hl'
  --> T0 : 0 ≤ T k l
  --> T1 : T k l * (a + lam k + lam l) = (c k * y k ^ 2 + w k) * c l + (c l * y l ^ 2 + w l) * c k + 8 * σ * (c k * y k) * (c l * y l)
  have := hl k hk; have := hl l hl'
  --> this✝ : 0 ≤ lam k;  this : 0 ≤ lam l
  calc _ = T k l * (a + lam k + lam l) * (1 / (a + lam k + lam l)) := by field_simp
    _ ≤ T k l * (a + lam k + lam l) * R k l := mul_le_mul_of_nonneg_left (t k hk l hl') (by positivity)
    _ = _ := by rw [T1, sR l k]; /-> ⊢ ((c k * y k ^ 2 + w k) * c l + (c l * y l ^ 2 + w l) * c k + 8 * σ * (c k * y k) * (c l * y l)) * R k l = … + … * R k l -/ ring

lemma rows_le {s nb K0 : ℕ} (cut : ℕ → ℕ) {T : ℕ → ℕ → ℝ} (h : ∀ i j, T i j = T j i) (h0 : K0 ≤ nb) {R : ℕ → ℕ → ℝ} {C}
    (hC : K0 ≠ 0 → ∑ k ∈ range (s * K0), ∑ l ∈ range (s * K0), T k l ≤ 2 * C)
    (hR : ∀ K < nb, ∀ k < s, half s (T (s * K + k)) (cut K) K k ≤ R K k) :
    ∑ k ∈ range (s * nb), ∑ l ∈ range (s * nb), T k l ≤
      2 * ((if K0 = 0 then 0 else C) + ∑ K ∈ range nb, if K < K0 then 0 else ∑ k ∈ range s, R K k) := by
  have c : ∑ k ∈ range (s * K0), ∑ l ∈ range (s * K0), T k l ≤ 2 * if K0 = 0 then 0 else C := by
    split_ifs with z; /-> z : K0 = 0  ⊢ ∑ k ∈ range (s * K0), ∑ l ∈ range (s * K0), T k l ≤ 2 * 0 -/ exacts [by simp [z], hC z]
  obtain ⟨d, rfl⟩ := Nat.exists_eq_add_of_le h0
  --> d : ℕ;  h0 : K0 ≤ K0 + d;  hR : ∀ K < K0 + d, ∀ k < s, half s (T (s * K + k)) (cut K) K k ≤ R K k
  --> ⊢ ∑ k ∈ range (s * (K0 + d)), ∑ l ∈ range (s * (K0 + d)), T k l ≤ 2 * ((if K0 = 0 then 0 else C) + ∑ K ∈ range (K0 + d), …)
  rw [sum_rows s _ cut T h] at c ⊢
  --> c : 2 * ∑ K ∈ range K0, ∑ k ∈ range s, half s (T (s * K + k)) (cut K) K k ≤ 2 * if K0 = 0 then 0 else C
  --> ⊢ 2 * ∑ K ∈ range (K0 + d), ∑ k ∈ range s, half s (T (s * K + k)) (cut K) K k ≤ …
  rw [sum_range_add, sum_range_add, sum_eq_zero (f := fun K => ite _ _ _) fun K hK => if_pos (mem_range.1 hK),
    zero_add, mul_add, mul_add]
  --> ⊢ 2 * ∑ x ∈ range K0, ∑ k ∈ range s, half s (T (s * x + k)) (cut x) x k + 2 * ∑ x ∈ range d, ∑ k ∈ range s, half s (T (s * (K0 + x) + k)) (cut (K0 + x)) (K0 + x) k ≤ (2 * if K0 = 0 then 0 else C) + 2 * ∑ x ∈ range d, if K0 + x < K0 then 0 else ∑ k ∈ range s, R (K0 + x) k
  gcongr with K hK
  --> K : ℕ;  hK : K ∈ range d
  --> ⊢ ∑ k ∈ range s, half s (T (s * (K0 + K) + k)) (cut (K0 + K)) (K0 + K) k ≤ if K0 + K < K0 then 0 else ∑ k ∈ range s, R (K0 + K) k
  rw [if_neg (by omega)]
  --> ⊢ ∑ k ∈ range s, half s (T (s * (K0 + K) + k)) (cut (K0 + K)) (K0 + K) k ≤ ∑ k ∈ range s, R (K0 + K) k
  exact sum_le_sum fun k hk => hR _ (by simpa using hK) k (mem_range.1 hk)

def fastL (s nb : ℕ) (lam β : ℕ → ℝ) (γ a : ℝ) (y : ℕ → ℝ) (cut row col : ℕ → ℕ) (h K0 : ℕ) : ℝ :=
  2 * ((if K0 = 0 then 0 else corner s (β · ^ 2) lam y col h K0 a 0.25 fun _ => 0) +
    (∑ K ∈ range nb, if K < K0 then 0 else ∑ k ∈ range s, β (s * K + k) ^ 2 *
    fast s (β · ^ 2) lam y col (a + lam (s * K + k)) (-y (s * K + k)) (row K) (if 0 < a then cut K else 0) K k) +
      pre (moment s (β · ^ 2) lam y col 0 2) nb / γ)

lemma pre_moment (s nb c lam y col) :
    pre (moment s c lam y col 0 2) nb = ∑ l ∈ range (s * nb), c l * y l ^ 2 := by
  simp [pre_eq, moment, sum_block]

theorem fastL_ge {s nb K0 : ℕ} {lam : ℕ → ℝ} (hl : ∀ l < s * nb, 0 ≤ lam l) {a : ℝ} (h0 : K0 ≤ nb ∧ (K0 ≠ 0 → 0 < a))
    (β γ y cut row col h) : HL (s * nb) lam β γ a y ≤ fastL s nb lam β γ a y cut row col h K0 := by
  have hl' := fun l (h : l < s * K0) => hl l (h.trans_le (Nat.mul_le_mul_left s h0.1))
  --> hl' : ∀ l < s * K0, 0 ≤ lam l
  rw [HL, fastL, mul_add, pre_moment]
  refine add_le_add (rows_le (fun K => if 0 < a then cut K else 0) (by intros; ring) h0.1
    (fun z => corner_ge (w := fun _ => 0) (h0.2 z) hl' (by simp) (fun k p l q => by
      --> z : K0 ≠ 0;  k : ℕ;  p : k < s * K0;  l : ℕ;  q : l < s * K0
      --> ⊢ 0 ≤ (β k * β l * (y k + y l)) ^ 2 / (a + lam k + lam l) ∧ (β k * β l * (y k + y l)) ^ 2 / (a + lam k + lam l) * (a + lam k + lam l) = (β k ^ 2 * y k ^ 2 + 0) * β l ^ 2 + (β l ^ 2 * y l ^ 2 + 0) * β k ^ 2 + 8 * 0.25 * (β k ^ 2 * y k) * (β l ^ 2 * y l)
      have := h0.2 z; have := hl' k p; have := hl' l q
      --> this✝¹ : 0 < a;  this✝ : 0 ≤ lam k;  this : 0 ≤ lam l
      exact ⟨by positivity, by field_simp; ring⟩) h) fun K hK k hk => ?_) (by simp only [mul_pow, mul_div_assoc, le_refl])
  --> K : ℕ;  hK : K < nb;  k : ℕ;  hk : k < s
  --> ⊢ half s (fun l => (β (s * K + k) * β l * (y (s * K + k) + y l)) ^ 2 / (a + lam (s * K + k) + lam l)) (if 0 < a then cut K else 0) K k ≤ β (s * K + k) ^ 2 * fast s (fun x => β x ^ 2) lam y col (a + lam (s * K + k)) (-y (s * K + k)) (row K) (if 0 < a then cut K else 0) K k
  refine le_trans (le_of_eq ?_) (fast_ge hK (fun _ _ => sq_nonneg _) hl ?_ ..)
  --> ⊢ … = β (s * K + k) ^ 2 * half s (fun l => β l ^ 2 * (y l - -y (s * K + k)) ^ 2 / (a + lam (s * K + k) + lam l)) (if 0 < a then cut K else 0) K k
  · rw [← half_mul]; congr 1; ext l; /-> l : ℕ  ⊢ … = β (s * K + k) ^ 2 * (… / (a + lam (s * K + k) + lam l)) -/ ring
  --> ⊢ (if 0 < a then cut K else 0) = 0 ∨ 0 < a + lam (s * K + k) ∧ 0 ≤ β (s * K + k) ^ 2
  · split_ifs with h
    --> h : 0 < a  ⊢ cut K = 0 ∨ 0 < a + lam (s * K + k) ∧ 0 ≤ β (s * K + k) ^ 2
    · exact .inr ⟨add_pos_of_pos_of_nonneg h (hl _ (index_lt hK hk)), sq_nonneg _⟩
    --> h : ¬0 < a  ⊢ 0 = 0 ∨ 0 < a + lam (s * K + k) ∧ 0 ≤ β (s * K + k) ^ 2
    · exact .inl rfl

def TU (mu β : ℕ → ℝ) (a : ℝ) (y : ℕ → ℝ) (z : ℝ) (k l : ℕ) : ℝ :=
  let φ := fun k l => (mu k * (y l + z) + mu l * (y k + z)) / (a + mu k + mu l)
  a * (β k * β l * φ k l) ^ 2 +
    (mu k * (β k * β l * (φ k l - (y l + z))) ^ 2 + mu l * (β l * β k * (φ l k - (y k + z))) ^ 2)

lemma TU_symm (mu β a y z k l) : TU mu β a y z k l = TU mu β a y z l k := by
  simp only [TU]; rw [add_right_comm a (mu l)]; ring

/-- `HU`, when the boundary values are `y l + z`, and the last of them is `z` and has the weight `B`. -/
def HW (n : ℕ) (mu β : ℕ → ℝ) (B a : ℝ) (y : ℕ → ℝ) (z : ℝ) : ℝ :=
  ∑ k ∈ range n, ∑ l ∈ range n, TU mu β a y z k l + 2 * (B * (∑ l ∈ range n, β l ^ 2 * mu l * y l ^ 2 +
    a * (∑ l ∈ range n, β l ^ 2 * (y l + z) ^ 2 + B * z ^ 2 * 0.5)))

lemma HU_eq (n : ℕ) (mu β : ℕ → ℝ) (a : ℝ) (y : ℕ → ℝ) (z : ℝ) :
    HU n mu β a (fun l => if l = n then z else y l + z) = HW n mu β (β n ^ 2) a y z := by
  have f : ∀ k ∈ range n, (k = n) = False := fun k hk => eq_false (mem_range.1 hk).ne
  simp +contextual only [HU, HW, TU, sum_range_succ, fill, f, if_true, if_false]
  have r1 : ∀ k, (β k * β n * (y k + z)) ^ 2 = β n ^ 2 * (β k ^ 2 * (y k + z) ^ 2) := fun k => by ring
  have r2 : ∀ k, (β n * β k * (y k + z)) ^ 2 = β n ^ 2 * (β k ^ 2 * (y k + z) ^ 2) := fun k => by ring
  have r3 : ∀ k, mu k * (β k * β n * (y k + z - z)) ^ 2 = β n ^ 2 * (β k ^ 2 * mu k * y k ^ 2) := fun k => by ring
  simp only [sum_add_distrib, r1, r2, r3]
  rw [sum_comm (f := fun k l => mu l * (β l * β k *
    ((mu l * (y k + z) + mu k * (y l + z)) / (a + mu l + mu k) - (y k + z))) ^ 2)]
  simp only [← mul_sum]; ring

/-- The moments of the mass follow from the others. -/
def massMoment (s : ℕ) (mu β y : ℕ → ℝ) (z : ℝ) (col : ℕ → ℕ) (K m : ℕ) : ℝ :=
  let f := fun q => ∑ L ∈ range K, if 2 * col L < m then 0 else moment s (fun l => β l ^ 2 * mu l) mu y col (m - 1) q L
  if m = 0 then pre (block s fun l => β l ^ 2 * (y l + z) ^ 2) K else z * (f 1 - z * f 0) - f 2

lemma massMoment_eq (s mu β y z col K m) : massMoment s mu β y z col K m =
    ∑ l ∈ range (s * K), β l ^ 2 * (y l + z) ^ 2 * if 2 * col (l / s) < m then 0 else (-mu l) ^ m := by
  rw [← sum_mask]
  --> ⊢ massMoment s mu β y z col K m = ∑ L ∈ range K, if 2 * col L < m then 0 else block s (fun l => β l ^ 2 * (y l + z) ^ 2 * (-mu l) ^ m) L
  rcases m with _ | m
  --> ⊢ massMoment s mu β y z col K 0 = ∑ L ∈ range K, if 2 * col L < 0 then 0 else block s (fun l => β l ^ 2 * (y l + z) ^ 2 * (-mu l) ^ 0) L
  · simp [massMoment, pre_eq]
  --> ⊢ massMoment s mu β y z col K (m + 1) = ∑ L ∈ range K, if 2 * col L < m + 1 then 0 else block s (fun l => β l ^ 2 * (y l + z) ^ 2 * (-mu l) ^ (m + 1)) L
  simp only [massMoment, Nat.add_one_ne_zero, if_false, mul_sum, ← sum_sub_distrib, Nat.add_sub_cancel]
  --> ⊢ ∑ x ∈ range K, (z * ((if 2 * col x < m + 1 then 0 else moment s (fun l => β l ^ 2 * mu l) mu y col m 1 x) - z * if 2 * col x < m + 1 then 0 else moment s (fun l => β l ^ 2 * mu l) mu y col m 0 x) - if 2 * col x < m + 1 then 0 else moment s (fun l => β l ^ 2 * mu l) mu y col m 2 x) = …
  refine sum_congr rfl fun L _ => ?_
  --> L : ℕ;  x✝ : L ∈ range K
  --> ⊢ (z * ((if 2 * col L < m + 1 then 0 else moment s (fun l => β l ^ 2 * mu l) mu y col m 1 L) - z * if 2 * col L < m + 1 then 0 else moment s (fun l => β l ^ 2 * mu l) mu y col m 0 L) - if 2 * col L < m + 1 then 0 else moment s (fun l => β l ^ 2 * mu l) mu y col m 2 L) = …
  split_ifs with h
  --> h : 2 * col L < m + 1  ⊢ z * (0 - z * 0) - 0 = 0
  · simp
  --> h : ¬2 * col L < m + 1  ⊢ z * (… - z * …) - … = …
  simp only [moment, show ¬2 * col L < m by omega, if_false, if_true, OfNat.ofNat_ne_zero, OfNat.ofNat_ne_one,
    one_ne_zero, block, mul_sum, ← sum_sub_distrib]
  --> ⊢ ∑ x ∈ range s, (z * (-2 * (β (s * L + x) ^ 2 * mu (s * L + x) * (-mu (s * L + x)) ^ m) * y (s * L + x) - z * (β (s * L + x) ^ 2 * mu (s * L + x) * (-mu (s * L + x)) ^ m)) - β (s * L + x) ^ 2 * mu (s * L + x) * (-mu (s * L + x)) ^ m * y (s * L + x) ^ 2) = ∑ x ∈ range s, β (s * L + x) ^ 2 * (y (s * L + x) + z) ^ 2 * (-mu (s * L + x)) ^ (m + 1)
  exact sum_congr rfl fun _ _ => by rw [pow_succ (-mu _)]; /-> x✝ : x✝¹ ∈ range s  ⊢ z * (-2 * (β (s * L + x✝¹) ^ 2 * mu (s * L + x✝¹) * (-mu (s * L + x✝¹)) ^ m) * y (s * L + x✝¹) - z * (β (s * L + x✝¹) ^ 2 * mu (s * L + x✝¹) * (-mu (s * L + x✝¹)) ^ m)) - β (s * L + x✝¹) ^ 2 * mu (s * L + x✝¹) * (-mu (s * L + x✝¹)) ^ m * y (s * L + x✝¹) ^ 2 = β (s * L + x✝¹) ^ 2 * (y (s * L + x✝¹) + z) ^ 2 * ((-mu (s * L + x✝¹)) ^ m * -mu (s * L + x✝¹)) -/ ring

def fastU (s nb : ℕ) (mu β : ℕ → ℝ) (B a : ℝ) (y : ℕ → ℝ) (z : ℝ) (cut row col : ℕ → ℕ) (h K0 : ℕ) : ℝ :=
  2 * ((if K0 = 0 then 0 else
      corner s (fun l => β l ^ 2 * mu l) mu y col h K0 a (-0.25) fun m => a * massMoment s mu β y z col K0 m) +
    (∑ K ∈ range nb, if K < K0 then 0 else ∑ k ∈ range s, (β (s * K + k) * mu (s * K + k)) ^ 2 * (1 / (a + mu (s * K + k))) *
    (fast s (fun l => β l ^ 2 * mu l) mu y col (a + mu (s * K + k))
      (y (s * K + k) + a * (1 / mu (s * K + k)) * (y (s * K + k) + z)) (row K) (if 0 < a then cut K else 0) K k +
      a * (1 / mu (s * K + k)) * half s (fun l => β l ^ 2 * (y l + z) ^ 2) (if 0 < a then cut K else 0) K k)) +
    B * (pre (moment s (fun l => β l ^ 2 * mu l) mu y col 0 2) nb +
      a * (pre (block s fun l => β l ^ 2 * (y l + z) ^ 2) nb + B * z ^ 2 * 0.5)))

theorem fastU_ge {s nb K0 : ℕ} {mu : ℕ → ℝ} (hl : ∀ l < s * nb, 0 < mu l) {a : ℝ}
    (ne : 0 < a ∨ ∀ k < s * nb, ∀ l < s * nb, a + mu k ≠ 0 ∧ a + mu k + mu l ≠ 0)
    (h0 : K0 ≤ nb ∧ (K0 ≠ 0 → 0 < a)) (β B y z cut row col h) :
    HW (s * nb) mu β B a y z ≤ fastU s nb mu β B a y z cut row col h K0 := by
  replace ne : ∀ k < s * nb, ∀ l < s * nb, a + mu k ≠ 0 ∧ a + mu k + mu l ≠ 0 :=
    ne.elim (fun h k a l b => by have := hl k a; have := hl l b; constructor <;> positivity) id
  have hl' := fun l (h : l < s * K0) => hl l (h.trans_le (Nat.mul_le_mul_left s h0.1))
  --> hl' : ∀ l < s * K0, 0 < mu l
  rw [HW, fastU, mul_add 2, pre_moment, pre_eq, sum_block]
  refine add_le_add (rows_le (fun K => if 0 < a then cut K else 0) (TU_symm mu β a y z) h0.1
    (fun e => corner_ge (w := fun l => a * (β l ^ 2 * (y l + z) ^ 2)) (h0.2 e) (fun l h => (hl' l h).le)
      (fun m => by simp only [massMoment_eq, mul_sum, mul_assoc]) (fun k p l q => by
      --> e : K0 ≠ 0;  k : ℕ;  p : k < s * K0;  l : ℕ;  q : l < s * K0
      --> ⊢ 0 ≤ TU mu β a y z k l ∧ TU mu β a y z k l * (a + mu k + mu l) = (β k ^ 2 * mu k * y k ^ 2 + a * (β k ^ 2 * (y k + z) ^ 2)) * (β l ^ 2 * mu l) + (β l ^ 2 * mu l * y l ^ 2 + a * (β l ^ 2 * (y l + z) ^ 2)) * (β k ^ 2 * mu k) + 8 * -0.25 * (β k ^ 2 * mu k * y k) * (β l ^ 2 * mu l * y l)
      have := h0.2 e; have := hl' k p; have := hl' l q
      --> this✝¹ : 0 < a;  this✝ : 0 < mu k;  this : 0 < mu l
      simp only [TU]; rw [add_right_comm a (mu l)]
      exact ⟨by positivity, by field_simp; ring⟩) h) fun K hK k hk => ?_) le_rfl
  --> K : ℕ;  hK : K < nb;  k : ℕ;  hk : k < s
  --> ⊢ half s (TU mu β a y z (s * K + k)) (if 0 < a then cut K else 0) K k ≤ (β (s * K + k) * mu (s * K + k)) ^ 2 * (1 / (a + mu (s * K + k))) * (fast s (fun l => β l ^ 2 * mu l) mu y col (a + mu (s * K + k)) (y (s * K + k) + a * (1 / mu (s * K + k)) * (y (s * K + k) + z)) (row K) (if 0 < a then cut K else 0) K k + a * (1 / mu (s * K + k)) * half s (fun l => β l ^ 2 * (y l + z) ^ 2) (if 0 < a then cut K else 0) K k)
  have lt := index_lt hK hk
  --> lt : s * K + k < s * nb
  have m := hl _ lt
  --> m : 0 < mu (s * K + k)
  rw [mul_add (_ * (1 / _))]
  --> ⊢ … ≤ … * … + (β (s * K + k) * mu (s * K + k)) ^ 2 * (1 / (a + mu (s * K + k))) * (a * (1 / mu (s * K + k)) * …)
  refine le_trans (le_of_eq ?_) (add_le_add (fast_ge hK (fun l h => mul_nonneg (sq_nonneg _) (hl l h).le)
    (fun l h => (hl l h).le) ?_ ..) le_rfl)
  --> ⊢ … = … * half s (fun l => β l ^ 2 * mu l * (y l - …) ^ 2 / (a + mu (s * K + k) + mu l)) (if 0 < a then cut K else 0) K k + …
  · simp only [← half_mul, ← half_add]
    --> ⊢ … = half s (fun l => … * (… / (a + mu (s * K + k) + mu l)) + … * (a * (1 / mu (s * K + k)) * (β l ^ 2 * (y l + z) ^ 2))) (if 0 < a then cut K else 0) K k
    refine half_congr hK hk (fun l h => ?_) _
    --> l : ℕ;  h : l < s * nb  ⊢ TU mu β a y z (s * K + k) l = …
    obtain ⟨n1, n2⟩ := ne _ lt l h
    --> n1 : a + mu (s * K + k) ≠ 0;  n2 : a + mu (s * K + k) + mu l ≠ 0
    generalize s * K + k = q at *
    --> q : ℕ;  lt : q < s * nb;  m : 0 < mu q;  n1 : a + mu q ≠ 0;  n2 : a + mu q + mu l ≠ 0
    --> ⊢ TU mu β a y z q l = (β q * mu q) ^ 2 * (1 / (a + mu q)) * (β l ^ 2 * mu l * (y l - (y q + a * (1 / mu q) * (y q + z))) ^ 2 / (a + mu q + mu l)) + (β q * mu q) ^ 2 * (1 / (a + mu q)) * (a * (1 / mu q) * (β l ^ 2 * (y l + z) ^ 2))
    simp only [TU]; rw [add_right_comm a (mu l)]; field_simp; /-> ⊢ β q ^ 2 * β l ^ 2 * (a + mu q) * (a * (mu q * (y l + z) + mu l * (y q + z)) ^ 2 + (mu q * (mu q * (y l + z) + mu l * (y q + z) - (y l + z) * (a + mu q + mu l)) ^ 2 + mu l * (mu l * (y q + z) + mu q * (y l + z) - (y q + z) * (a + mu q + mu l)) ^ 2)) = β q ^ 2 * β l ^ 2 * (a + mu q + mu l) * (mu l * (mu q * y l - (mu q * y q + a * (y q + z))) ^ 2 + a * mu q * (y l + z) ^ 2 * (a + mu q + mu l)) -/ ring
  --> ⊢ (if 0 < a then cut K else 0) = 0 ∨ 0 < a + mu (s * K + k) ∧ 0 ≤ …
  · split_ifs with h
    --> h : 0 < a
    --> ⊢ cut K = 0 ∨ 0 < a + mu (s * K + k) ∧ 0 ≤ (β (s * K + k) * mu (s * K + k)) ^ 2 * (1 / (a + mu (s * K + k)))
    · exact .inr ⟨by positivity, by positivity⟩
    --> h : ¬0 < a
    --> ⊢ 0 = 0 ∨ 0 < a + mu (s * K + k) ∧ 0 ≤ (β (s * K + k) * mu (s * K + k)) ^ 2 * (1 / (a + mu (s * K + k)))
    · exact .inl rfl

/-! When `a` is very large, cruder bounds are enough. -/

lemma sum_short {M n : ℕ} (h : M ≤ n) {f : ℕ → ℝ} (z : ∀ l < n, M ≤ l → f l = 0) :
    ∑ l ∈ range M, f l = ∑ l ∈ range n, f l :=
  sum_subset (range_mono h) fun l a b => z l (mem_range.1 a) (by simpa using b)

theorem quickL_ge {n M : ℕ} {lam y : ℕ → ℝ} (hl : ∀ l < n, 0 ≤ lam l) {a A : ℝ} (h0 : 0 < A) (h : A ≤ a)
    (hM : M ≤ n) (hy : ∀ l < n, M ≤ l → y l = 0) (β γ) : HL n lam β γ a y ≤
      2 * ((∑ k ∈ range n, β k ^ 2 / (A + lam k) + 1 / γ) * ∑ l ∈ range M, β l ^ 2 * y l ^ 2 +
        A * (∑ l ∈ range M, β l ^ 2 / (A + lam l) * y l) ^ 2) := by
  rw [sum_short hM (by simp +contextual [hy]), sum_short hM (by simp +contextual [hy])]
  --> ⊢ HL n lam β γ a y ≤ 2 * (… * ∑ l ∈ range n, β l ^ 2 * y l ^ 2 + A * (∑ l ∈ range n, β l ^ 2 / (A + lam l) * y l) ^ 2)
  have t : ∀ k ∈ range n, ∀ l ∈ range n, (β k * β l * (y k + y l)) ^ 2 / (a + lam k + lam l) ≤
      β k ^ 2 / (A + lam k) * (β l ^ 2 * y l ^ 2) + (β k ^ 2 * y k ^ 2) * (β l ^ 2 / (A + lam l)) +
        2 * A * ((β k ^ 2 / (A + lam k) * y k) * (β l ^ 2 / (A + lam l) * y l)) := by
    intro k hk l hl'
    --> k : ℕ;  hk : k ∈ range n;  l : ℕ;  hl' : l ∈ range n
    have := hl k (mem_range.1 hk); have := hl l (mem_range.1 hl')
    --> this✝ : 0 ≤ lam k;  this : 0 ≤ lam l
    calc _ ≤ (β k * β l * (y k + y l)) ^ 2 / (A + lam k + lam l) := by gcongr
      _ ≤ (β k * β l * (y k + y l)) ^ 2 / (A + lam k + lam l) + (β k * β l) ^ 2 *
        (A * (lam k * y k ^ 2 + lam l * y l ^ 2) + (lam k * y k - lam l * y l) ^ 2) /
        ((A + lam k) * (A + lam l) * (A + lam k + lam l)) := le_add_of_nonneg_right (by positivity)
      _ = _ := by field_simp; /-> ⊢ β k ^ 2 * β l ^ 2 * ((y k + y l) ^ 2 * (A + lam k) * (A + lam l) + (A * (y k ^ 2 * lam k + y l ^ 2 * lam l) + (y k * lam k - y l * lam l) ^ 2)) = β k ^ 2 * β l ^ 2 * (A + lam k + lam l) * (y l ^ 2 * (A + lam l) + y k ^ 2 * (A + lam k) + y k * y l * A * 2) -/ ring
  refine (add_le_add (sum_le_sum fun k hk => sum_le_sum (t k hk)) le_rfl).trans_eq ?_
  --> ⊢ ∑ i ∈ range n, ∑ i_1 ∈ range n, (β i ^ 2 / (A + lam i) * (β i_1 ^ 2 * y i_1 ^ 2) + β i ^ 2 * y i ^ 2 * (β i_1 ^ 2 / (A + lam i_1)) + 2 * A * (β i ^ 2 / (A + lam i) * y i * (β i_1 ^ 2 / (A + lam i_1) * y i_1))) + (2 * ∑ l ∈ range n, (β l * y l) ^ 2) / γ = …
  simp only [sum_add_distrib, ← mul_sum, ← sum_mul, mul_pow]; ring

theorem quickU_ge {n M : ℕ} {mu y : ℕ → ℝ} (hl : ∀ l < n, 0 < mu l) {a A : ℝ} (h0 : 0 < A) (h : A ≤ a)
    (hM : M ≤ n) (hy : ∀ l < n, M ≤ l → y l = 0) (β z) : HU n mu β a (fun l => if l = n then z else y l + z) ≤
      2 * ((∑ k ∈ range n, β k ^ 2 * mu k / (A + mu k) + β n ^ 2) *
        (a * (∑ l ∈ range M, β l ^ 2 * y l ^ 2 + z * (2 * ∑ l ∈ range M, β l ^ 2 * y l +
          z * ∑ l ∈ range (n + 1), β l ^ 2)) + 2 * ∑ l ∈ range M, β l ^ 2 * mu l * y l ^ 2)) := by
  iterate 3 rw [sum_short hM (by simp +contextual [hy])]
  --> ⊢ … ≤ 2 * (… * (a * (∑ l ∈ range n, β l ^ 2 * y l ^ 2 + z * (2 * ∑ l ∈ range n, β l ^ 2 * y l + z * ∑ l ∈ range (n + 1), β l ^ 2)) + 2 * ∑ l ∈ range n, β l ^ 2 * mu l * y l ^ 2))
  have a0 := h0.trans_le h
  --> a0 : 0 < a
  have e : ∑ l ∈ range n, β l ^ 2 * y l ^ 2 + z * (2 * ∑ l ∈ range n, β l ^ 2 * y l +
      z * ∑ l ∈ range (n + 1), β l ^ 2) = ∑ l ∈ range n, β l ^ 2 * (y l + z) ^ 2 + (β n * z) ^ 2 := by
    have : ∀ l, β l ^ 2 * (y l + z) ^ 2 = β l ^ 2 * y l ^ 2 + 2 * z * (β l ^ 2 * y l) + z ^ 2 * β l ^ 2 := fun l => by ring
    simp only [this, sum_range_succ, sum_add_distrib, ← mul_sum]; /-> ⊢ ∑ l ∈ range n, β l ^ 2 * y l ^ 2 + z * (2 * ∑ l ∈ range n, β l ^ 2 * y l + z * (∑ l ∈ range n, β l ^ 2 + β n ^ 2)) = ∑ l ∈ range n, β l ^ 2 * y l ^ 2 + 2 * z * ∑ l ∈ range n, β l ^ 2 * y l + z ^ 2 * ∑ l ∈ range n, β l ^ 2 + (β n * z) ^ 2 -/ ring
  rw [e, HU_eq, HW]
  --> ⊢ ∑ k ∈ range n, ∑ l ∈ range n, TU mu β a y z k l + 2 * (β n ^ 2 * (… + a * (∑ l ∈ range n, β l ^ 2 * (y l + z) ^ 2 + β n ^ 2 * z ^ 2 * 0.5))) ≤ 2 * ((∑ k ∈ range n, β k ^ 2 * mu k / (A + mu k) + β n ^ 2) * (a * (∑ l ∈ range n, β l ^ 2 * (y l + z) ^ 2 + (β n * z) ^ 2) + 2 * ∑ l ∈ range n, β l ^ 2 * mu l * y l ^ 2))
  let f := fun l => a * (β l ^ 2 * (y l + z) ^ 2) + 2 * (β l ^ 2 * mu l * y l ^ 2)
  refine (add_le_add (sum_le_sum fun k hk => sum_le_sum (g := fun l =>
    β k ^ 2 * mu k / (A + mu k) * f l + f k * (β l ^ 2 * mu l / (A + mu l))) fun l hl' => ?_) le_rfl).trans ?_
  --> k : ℕ;  hk : k ∈ range n;  l : ℕ;  hl' : l ∈ range n
  --> ⊢ TU mu β a y z k l ≤ β k ^ 2 * mu k / (A + mu k) * f l + f k * (β l ^ 2 * mu l / (A + mu l))
  · have := hl k (mem_range.1 hk); have := hl l (mem_range.1 hl')
    --> this✝ : 0 < mu k;  this : 0 < mu l
    calc _ ≤ _ + (β k * β l * (y k + y l)) ^ 2 * mu k * mu l / (a + mu k + mu l) :=
        le_add_of_nonneg_right (by positivity)
      _ = β k ^ 2 * mu k / (a + mu k + mu l) * f l + f k * (β l ^ 2 * mu l / (a + mu k + mu l)) := by
        simp only [f, TU]; field_simp; ring
      _ ≤ _ := add_le_add
        (mul_le_mul_of_nonneg_right (div_le_div_of_nonneg_left (by positivity) (by positivity) (by linarith)) (by positivity))
        (mul_le_mul_of_nonneg_left (div_le_div_of_nonneg_left (by positivity) (by positivity) (by linarith)) (by positivity))
  --> ⊢ ∑ i ∈ range n, ∑ i_1 ∈ range n, (β i ^ 2 * mu i / (A + mu i) * f i_1 + f i * (β i_1 ^ 2 * mu i_1 / (A + mu i_1))) + … ≤ …
  · simp only [sum_add_distrib, ← sum_mul_sum]
    --> ⊢ (∑ i ∈ range n, β i ^ 2 * mu i / (A + mu i)) * ∑ j ∈ range n, f j + (∑ j ∈ range n, f j) * ∑ i ∈ range n, β i ^ 2 * mu i / (A + mu i) + … ≤ 2 * ((∑ i ∈ range n, β i ^ 2 * mu i / (A + mu i) + β n ^ 2) * …)
    simp only [f, sum_add_distrib, ← mul_sum]
    have : 0 ≤ ∑ l ∈ range n, β l ^ 2 * mu l * y l ^ 2 :=
      sum_nonneg fun l h => by have := hl l (mem_range.1 h); /-> l : ℕ;  h : l ∈ range n;  this : 0 < mu l  ⊢ 0 ≤ β l ^ 2 * mu l * y l ^ 2 -/ positivity
    have θ : 0 ≤ ∑ l ∈ range n, β l ^ 2 * mu l / (A + mu l) :=
      sum_nonneg fun l h => by have := hl l (mem_range.1 h); /-> l : ℕ;  h : l ∈ range n;  this : 0 < mu l  ⊢ 0 ≤ β l ^ 2 * mu l / (A + mu l) -/ positivity
    linarith [mul_nonneg (mul_nonneg θ a0.le) (sq_nonneg (β n * z)),
      mul_nonneg (sq_nonneg (β n)) this, mul_nonneg a0.le (sq_nonneg (β n ^ 2 * z))]

end Anyon
end

/-! # The very high modes

Across the box, they can be lumped together. Along it, they can be replaced by a few rows that dominate them. -/
noncomputable section
namespace Anyon
open Finset

theorem lumpL {n m : ℕ} {lam y : ℕ → ℝ} (hl : ∀ l < n, 0 ≤ lam l) {a A : ℝ} (h : A ≤ a)
    (hm : m = n ∨ 0 < A ∧ m ≤ n ∧ ∀ l < n, m ≤ l → y l = 0) (β γ) : HL n lam β γ a y ≤
      HL m lam β (1 / (1 / γ + ∑ k ∈ range (n - m), β (m + k) ^ 2 / (A + lam (m + k)))) a y := by
  rcases hm with rfl | ⟨h0, hm, hy⟩
  --> hl : ∀ l < m, 0 ≤ lam l
  --> ⊢ HL m lam β γ a y ≤ HL m lam β (1 / (1 / γ + ∑ k ∈ range (m - m), β (m + k) ^ 2 / (A + lam (m + k)))) a y
  · simp
  --> h0 : 0 < A;  hm : m ≤ n;  hy : ∀ l < n, m ≤ l → y l = 0
  obtain ⟨d, rfl⟩ := Nat.exists_eq_add_of_le hm
  --> d : ℕ;  hl : ∀ l < m + d, 0 ≤ lam l;  hm : m ≤ m + d;  hy : ∀ l < m + d, m ≤ l → y l = 0
  --> ⊢ HL (m + d) lam β γ a y ≤ HL m lam β (1 / (1 / γ + ∑ k ∈ range (m + d - m), β (m + k) ^ 2 / (A + lam (m + k)))) a y
  have z : ∀ k ∈ range d, y (m + k) = 0 := fun k hk => hy _ (by simpa using hk) (by omega)
  have t : ∑ k ∈ range d, ∑ l ∈ range m, (β (m + k) * β l * y l) ^ 2 / (a + lam (m + k) + lam l) ≤
      (∑ k ∈ range d, β (m + k) ^ 2 / (A + lam (m + k))) * ∑ l ∈ range m, (β l * y l) ^ 2 := by
    rw [sum_mul_sum]; gcongr with k hk l hl'
    --> k : ℕ;  hk : k ∈ range d;  l : ℕ;  hl' : l ∈ range m
    --> ⊢ (β (m + k) * β l * y l) ^ 2 / (a + lam (m + k) + lam l) ≤ β (m + k) ^ 2 / (A + lam (m + k)) * (β l * y l) ^ 2
    have := hl (m + k) (by simpa using hk); have := hl l (by have := mem_range.1 hl'; /-> this✝ : 0 ≤ lam (m + k);  this : l < m  ⊢ l < m + d -/ omega)
    --> this✝ : 0 ≤ lam (m + k);  this : 0 ≤ lam l
    rw [mul_assoc, mul_pow, mul_div_right_comm]; gcongr _ / ?_ * _; /-> ⊢ A + lam (m + k) ≤ a + lam (m + k) + lam l -/ linarith
  have e : ∑ l ∈ range m, ∑ k ∈ range d, (β l * β (m + k) * y l) ^ 2 / (a + lam l + lam (m + k)) =
      ∑ k ∈ range d, ∑ l ∈ range m, (β (m + k) * β l * y l) ^ 2 / (a + lam (m + k) + lam l) := by
    rw [sum_comm]; /-> ⊢ ∑ y_1 ∈ range d, ∑ x ∈ range m, (β x * β (m + y_1) * y x) ^ 2 / (a + lam x + lam (m + y_1)) = … -/ exact sum_congr rfl fun _ _ => sum_congr rfl fun _ _ => by ring
  simp +contextual only [HL, sum_range_add, z, add_zero, zero_add, mul_zero, zero_pow two_ne_zero, zero_div,
    sum_const_zero, Nat.add_sub_cancel_left, div_div_eq_mul_div, div_one]
  rw [sum_add_distrib, e, div_eq_mul_one_div (2 * _) γ]
  linarith

theorem lumpU {n m : ℕ} {mu y : ℕ → ℝ} (hl : ∀ l < n, 0 < mu l) {a A : ℝ} (h : A ≤ a)
    (hm : m = n ∨ 0 < A ∧ m ≤ n ∧ ∀ l < n, m ≤ l → y l = 0) (β B z) :
    HW n mu β B a y z ≤ HW m mu β (B + ∑ k ∈ range (n - m), β (m + k) ^ 2) a y z := by
  rcases hm with rfl | ⟨h0, hm, hy⟩
  --> hl : ∀ l < m, 0 < mu l
  --> ⊢ HW m mu β B a y z ≤ HW m mu β (B + ∑ k ∈ range (m - m), β (m + k) ^ 2) a y z
  · simp
  --> h0 : 0 < A;  hm : m ≤ n;  hy : ∀ l < n, m ≤ l → y l = 0
  have a0 := h0.trans_le h
  --> a0 : 0 < a
  obtain ⟨d, rfl⟩ := Nat.exists_eq_add_of_le hm
  --> d : ℕ;  hl : ∀ l < m + d, 0 < mu l;  hm : m ≤ m + d;  hy : ∀ l < m + d, m ≤ l → y l = 0
  --> ⊢ HW (m + d) mu β B a y z ≤ HW m mu β (B + ∑ k ∈ range (m + d - m), β (m + k) ^ 2) a y z
  rw [Nat.add_sub_cancel_left]; clear hm
  --> ⊢ HW (m + d) mu β B a y z ≤ HW m mu β (B + ∑ k ∈ range d, β (m + k) ^ 2) a y z
  induction d generalizing B with
  --> hl : ∀ l < m + 0, 0 < mu l;  hy : ∀ l < m + 0, m ≤ l → y l = 0
  --> ⊢ HW (m + 0) mu β B a y z ≤ HW m mu β (B + ∑ k ∈ range 0, β (m + k) ^ 2) a y z
  | zero => simp
  | succ d ih =>
    --> ih : ∀ (B : ℝ), (∀ l < m + d, 0 < mu l) → (∀ l < m + d, m ≤ l → y l = 0) → HW (m + d) mu β B a y z ≤ HW m mu β (B + ∑ k ∈ range d, β (m + k) ^ 2) a y z
    --> hl : ∀ l < m + (d + 1), 0 < mu l;  hy : ∀ l < m + (d + 1), m ≤ l → y l = 0
    --> ⊢ HW (m + (d + 1)) mu β B a y z ≤ HW m mu β (B + ∑ k ∈ range (d + 1), β (m + k) ^ 2) a y z
    rw [sum_range_succ_comm, ← add_assoc B]
    --> ⊢ HW (m + (d + 1)) mu β B a y z ≤ HW m mu β (B + β (m + d) ^ 2 + ∑ x ∈ range d, β (m + x) ^ 2) a y z
    refine le_trans ?_ (ih _ (fun l _ => hl l (by omega)) fun l _ => hy l (by omega))
    --> ⊢ HW (m + (d + 1)) mu β B a y z ≤ HW (m + d) mu β (B + β (m + d) ^ 2) a y z
    have y0 := hy (m + d) (by omega) (by omega)
    --> y0 : y (m + d) = 0
    rw [← add_assoc] at hl ⊢
    --> hl : ∀ l < m + d + 1, 0 < mu l
    --> ⊢ HW (m + d + 1) mu β B a y z ≤ HW (m + d) mu β (B + β (m + d) ^ 2) a y z
    generalize m + d = n at *
    --> ih : ∀ (B : ℝ), (∀ l < n, 0 < mu l) → (∀ l < n, m ≤ l → y l = 0) → HW n mu β B a y z ≤ …
    --> hl : ∀ l < n + 1, 0 < mu l;  y0 : y n = 0  ⊢ HW (n + 1) mu β B a y z ≤ HW n mu β (B + β n ^ 2) a y z
    have t : ∀ l < n + 1, TU mu β a y z n l ≤ β n ^ 2 * (β l ^ 2 * mu l * y l ^ 2 + a * (β l ^ 2 * (y l + z) ^ 2)) := by
      intro l h
      --> l : ℕ;  h : l < n + 1
      have := hl l h; have := hl n (by omega)
      --> this✝ : 0 < mu l;  this : 0 < mu n
      calc _ ≤ _ + (β n * β l * (a * (y l + z) + mu l * y l)) ^ 2 / (a + mu n + mu l) :=
          le_add_of_nonneg_right (by positivity)
        _ = _ := by simp only [TU, y0]; field_simp; ring
    have t1 := sum_le_sum fun l (h : l ∈ range n) => t l (by have := mem_range.1 h; /-> l : ℕ;  h : l ∈ range n;  this : l < n  ⊢ l < n + 1 -/ omega)
    --> t1 : ∑ i ∈ range n, TU mu β a y z n i ≤ ∑ i ∈ range n, β n ^ 2 * (β i ^ 2 * mu i * y i ^ 2 + a * (β i ^ 2 * (y i + z) ^ 2))
    have t2 := t n (by omega)
    --> t2 : TU mu β a y z n n ≤ β n ^ 2 * (β n ^ 2 * mu n * y n ^ 2 + a * (β n ^ 2 * (y n + z) ^ 2))
    simp only [← mul_sum, sum_add_distrib, y0] at t1 t2
    --> t1 : ∑ i ∈ range n, TU mu β a y z n i ≤ β n ^ 2 * (∑ x ∈ range n, β x ^ 2 * mu x * y x ^ 2 + a * ∑ i ∈ range n, β i ^ 2 * (y i + z) ^ 2)
    --> t2 : TU mu β a y z n n ≤ β n ^ 2 * (β n ^ 2 * mu n * 0 ^ 2 + a * (β n ^ 2 * (0 + z) ^ 2))
    simp only [HW, sum_range_succ, sum_add_distrib, TU_symm _ _ _ _ _ _ n, y0]
    linarith

/-- A linear functional of sequences. -/
def IsLin (Λ : (ℕ → ℝ) → ℝ) : Prop :=
  ∀ (s : Finset ℕ) (c : ℕ → ℝ) (Z : ℕ → ℕ → ℝ), Λ (fun v => ∑ k ∈ s, c k * Z k v) = ∑ k ∈ s, c k * Λ (Z k)

namespace IsLin
variable {A B : (ℕ → ℝ) → ℝ}
lemma eval (l) : IsLin fun Z => Z l := fun _ _ _ => rfl
lemma zero : IsLin fun _ => 0 := by simp [IsLin]
lemma add (a : IsLin A) (b : IsLin B) : IsLin fun Z => A Z + B Z := fun s c Z => by
  --> ⊢ ((fun Z => A Z + B Z) fun v => ∑ k ∈ s, c k * Z k v) = ∑ k ∈ s, c k * (fun Z => A Z + B Z) (Z k)
  simp only [a s, b s, mul_add, sum_add_distrib]
lemma sub (a : IsLin A) (b : IsLin B) : IsLin fun Z => A Z - B Z := fun s c Z => by
  --> ⊢ ((fun Z => A Z - B Z) fun v => ∑ k ∈ s, c k * Z k v) = ∑ k ∈ s, c k * (fun Z => A Z - B Z) (Z k)
  simp only [a s, b s, mul_sub, sum_sub_distrib]
lemma mul (r : ℝ) (a : IsLin A) : IsLin fun Z => r * A Z := fun s c Z => by
  --> ⊢ ((fun Z => r * A Z) fun v => ∑ k ∈ s, c k * Z k v) = ∑ k ∈ s, c k * (fun Z => r * A Z) (Z k)
  simp only [a s, mul_sum, mul_left_comm r]
lemma mul' (r : ℝ) (a : IsLin A) : IsLin fun Z => A Z * r := by simpa only [mul_comm r] using a.mul r
lemma sum {A : ℕ → (ℕ → ℝ) → ℝ} {t : Finset ℕ} (a : ∀ i, IsLin (A i)) : IsLin fun Z => ∑ i ∈ t, A i Z :=
  fun s c Z => by simp only [fun i => a i s, mul_sum]; /-> ⊢ ∑ x ∈ t, ∑ k ∈ s, c k * A x (Z k) = ∑ x ∈ s, ∑ i ∈ t, c x * A i (Z x) -/ exact sum_comm
lemma comp {L : (ℕ → ℝ) → ℕ → ℝ} (a : IsLin A) (h : ∀ l, IsLin (L · l)) : IsLin fun Z => A (L Z) :=
  fun s c Z => (congrArg A (funext fun l => h l s c Z)).trans (a s c _)
lemma map_add (a : IsLin A) (x y : ℕ → ℝ) : A (fun v => x v + y v) = A x + A y := by
  simpa [sum_range_succ] using a (range 2) (fun _ => 1) fun k => if k = 0 then x else y
lemma map_sum (a : IsLin A) (s : Finset ℕ) (Z : ℕ → ℕ → ℝ) : A (fun v => ∑ k ∈ s, Z k v) = ∑ k ∈ s, A (Z k) := by
  simpa using a s (fun _ => 1) Z
lemma map_mul (a : IsLin A) (r : ℝ) (x : ℕ → ℝ) : A (fun v => r * x v) = r * A x := by
  simpa using a {0} (fun _ => r) fun _ => x
end IsLin

/-- A sum of squares of linear functionals. -/
inductive SOS : ((ℕ → ℝ) → ℝ) → Prop
  | sq {A} : IsLin A → SOS fun Z => A Z ^ 2
  | add {p q} : SOS p → SOS q → SOS fun Z => p Z + q Z
  | mul {r : ℝ} {q} : 0 ≤ r → SOS q → SOS fun Z => r * q Z

namespace SOS
variable {q : (ℕ → ℝ) → ℝ}
lemma sum {q : ℕ → (ℕ → ℝ) → ℝ} {n} (h : ∀ i < n, SOS (q i)) : SOS fun Z => ∑ i ∈ range n, q i Z := by
  induction n with
  --> h : ∀ i < 0, SOS (q i)  ⊢ SOS fun Z => ∑ i ∈ range 0, q i Z
  | zero => simpa using SOS.sq .zero
  --> ih : (∀ i < n, SOS (q i)) → SOS fun Z => ∑ i ∈ range n, q i Z;  h : ∀ i < n + 1, SOS (q i)
  --> ⊢ SOS fun Z => ∑ i ∈ range (n + 1), q i Z
  | succ n ih => simpa only [sum_range_succ] using (ih fun i _ => h i (by omega)).add (h n (by omega))
lemma comp {L : (ℕ → ℝ) → ℕ → ℝ} (a : SOS q) (h : ∀ l, IsLin (L · l)) : SOS fun Z => q (L Z) := by
  induction a with
  --> a : IsLin A✝  ⊢ SOS fun Z => (fun Z => A✝ Z ^ 2) (L Z)
  | sq a => exact .sq (a.comp h)
  --> a✝¹ : SOS p✝;  a✝ : SOS q✝;  a : SOS fun Z => p✝ (L Z);  b : SOS fun Z => q✝ (L Z)
  --> ⊢ SOS fun Z => (fun Z => p✝ Z + q✝ Z) (L Z)
  | add _ _ a b => exact a.add b
  --> r✝ : ℝ;  r : 0 ≤ r✝;  a✝ : SOS q✝;  a : SOS fun Z => q✝ (L Z)
  --> ⊢ SOS fun Z => (fun Z => r✝ * q✝ Z) (L Z)
  | mul r _ a => exact a.mul r
lemma nonneg (a : SOS q) (Z) : 0 ≤ q Z := by
  induction a <;> positivity
lemma cauchy (a : SOS q) (n : ℕ) (c : ℕ → ℝ) (Z : ℕ → ℕ → ℝ) :
    q (fun v => ∑ k ∈ range n, c k * Z k v) ≤ n * ∑ k ∈ range n, c k ^ 2 * q (Z k) := by
  induction a with
  --> A : (ℕ → ℝ) → ℝ;  a : IsLin A
  --> ⊢ ((fun Z => A Z ^ 2) fun v => ∑ k ∈ range n, c k * Z k v) ≤ ↑n * ∑ k ∈ range n, c k ^ 2 * (fun Z => A Z ^ 2) (Z k)
  | @sq A a => simpa [a (range n), mul_pow] using sq_sum_le_card_mul_sum_sq (s := range n) (f := fun k => c k * A (Z k))
  --> a✝¹ : SOS p✝;  a✝ : SOS q✝
  --> a : (p✝ fun v => ∑ k ∈ range n, c k * Z k v) ≤ ↑n * ∑ k ∈ range n, c k ^ 2 * p✝ (Z k)
  --> b : (q✝ fun v => ∑ k ∈ range n, c k * Z k v) ≤ ↑n * ∑ k ∈ range n, c k ^ 2 * q✝ (Z k)
  --> ⊢ ((fun Z => p✝ Z + q✝ Z) fun v => ∑ k ∈ range n, c k * Z k v) ≤ ↑n * ∑ k ∈ range n, c k ^ 2 * (fun Z => p✝ Z + q✝ Z) (Z k)
  | add _ _ a b => simp only [mul_add, sum_add_distrib]; /-> ⊢ ((p✝ fun v => ∑ k ∈ range n, c k * Z k v) + q✝ fun v => ∑ k ∈ range n, c k * Z k v) ≤ ↑n * ∑ x ∈ range n, c x ^ 2 * p✝ (Z x) + ↑n * ∑ x ∈ range n, c x ^ 2 * q✝ (Z x) -/ linarith
  --> r : ℝ;  h : 0 ≤ r;  a✝ : SOS q✝
  --> a : (q✝ fun v => ∑ k ∈ range n, c k * Z k v) ≤ ↑n * ∑ k ∈ range n, c k ^ 2 * q✝ (Z k)
  --> ⊢ ((fun Z => r * q✝ Z) fun v => ∑ k ∈ range n, c k * Z k v) ≤ ↑n * ∑ k ∈ range n, c k ^ 2 * (fun Z => r * q✝ Z) (Z k)
  | @mul r _ h _ a => simp only [mul_left_comm _ r, ← mul_sum]; /-> ⊢ (r * q✝ fun v => ∑ k ∈ range n, c k * Z k v) ≤ r * (↑n * ∑ i ∈ range n, c i ^ 2 * q✝ (Z i)) -/ gcongr
end SOS

/-- The rows `V`, and small multiples of the rows `C`, dominate the rows `Z`. -/
def Dom (m T n : ℕ) (f d : ℕ → ℝ) (Z V C : ℕ → ℕ → ℝ) : Prop :=
  ∀ q, SOS q → ∑ i ∈ range m, f i * q (Z i) ≤ ∑ i ∈ range T, q (V i) + ∑ k ∈ range n, d k * q (C k)

lemma dom_of_psd {m T n : ℕ} {f d : ℕ → ℝ} {t V : ℕ → ℕ → ℝ} (C : ℕ → ℕ → ℝ)
    (h : ∀ x, 0 ≤ qf n (fun k l => ∑ i ∈ range T, V i k * V i l + (if k = l then d k else 0) -
      ∑ i ∈ range m, f i * t i k * t i l) x) :
    Dom m T n f d (fun i v => ∑ k ∈ range n, t i k * C k v) (fun i v => ∑ k ∈ range n, V i k * C k v) C := by
  intro q a
  --> q : (ℕ → ℝ) → ℝ;  a : SOS q
  --> ⊢ ∑ i ∈ range m, f i * q (… i) ≤ ∑ i ∈ range T, q (… i) + ∑ k ∈ range n, d k * q (C k)
  induction a with
  | @sq A a =>
    --> A : (ℕ → ℝ) → ℝ;  a : IsLin A
    --> ⊢ ∑ i ∈ range m, f i * (fun Z => A Z ^ 2) … ≤ ∑ i ∈ range T, (fun Z => A Z ^ 2) … + ∑ k ∈ range n, d k * (fun Z => A Z ^ 2) (C k)
    have := h fun k => A (C k)
    --> this : 0 ≤ qf n (fun k l => (∑ i ∈ range T, V i k * V i l + if k = l then d k else 0) - ∑ i ∈ range m, f i * t i k * t i l) fun k => A (C k)
    have e := qf_squares n T (fun _ => 1) V
    --> e : ∀ (x : ℕ → ℝ), qf n (fun i j => ∑ a ∈ range T, 1 * V a i * V a j) x = ∑ a ∈ range T, 1 * (∑ i ∈ range n, V a i * x i) ^ 2
    simp only [one_mul] at e
    --> e : ∀ (x : ℕ → ℝ), qf n (fun i j => ∑ x ∈ range T, V x i * V x j) x = ∑ x_1 ∈ range T, (∑ i ∈ range n, V x_1 i * x i) ^ 2
    rw [qf_sub, qf_add, qf_diag, e, qf_squares] at this
    --> this : 0 ≤ ∑ x ∈ range T, (∑ i ∈ range n, V x i * A (C i)) ^ 2 + ∑ i ∈ range n, d i * A (C i) ^ 2 - ∑ a ∈ range m, f a * (∑ i ∈ range n, t a i * A (C i)) ^ 2
    simp only [a (range n)]; /-> ⊢ ∑ x ∈ range m, f x * (∑ k ∈ range n, t x k * A (C k)) ^ 2 ≤ ∑ x ∈ range T, (∑ k ∈ range n, V x k * A (C k)) ^ 2 + ∑ x ∈ range n, d x * A (C x) ^ 2 -/ linarith
  --> a✝¹ : SOS p✝;  a✝ : SOS q✝
  --> a : ∑ i ∈ range m, f i * p✝ ((fun i v => ∑ k ∈ range n, t i k * C k v) i) ≤ ∑ i ∈ range T, p✝ ((fun i v => ∑ k ∈ range n, V i k * C k v) i) + ∑ k ∈ range n, d k * p✝ (C k)
  --> b : ∑ i ∈ range m, f i * q✝ ((fun i v => ∑ k ∈ range n, t i k * C k v) i) ≤ ∑ i ∈ range T, q✝ ((fun i v => ∑ k ∈ range n, V i k * C k v) i) + ∑ k ∈ range n, d k * q✝ (C k)
  --> ⊢ ∑ i ∈ range m, f i * (fun Z => p✝ Z + q✝ Z) … ≤ ∑ i ∈ range T, (fun Z => p✝ Z + q✝ Z) … + ∑ k ∈ range n, d k * (fun Z => p✝ Z + q✝ Z) (C k)
  | add _ _ a b => simp only [mul_add, sum_add_distrib]; /-> ⊢ ((∑ x ∈ range m, f x * p✝ fun v => ∑ k ∈ range n, t x k * C k v) + ∑ x ∈ range m, f x * q✝ fun v => ∑ k ∈ range n, t x k * C k v) ≤ ((∑ x ∈ range T, p✝ fun v => ∑ k ∈ range n, V x k * C k v) + ∑ x ∈ range T, q✝ fun v => ∑ k ∈ range n, V x k * C k v) + (∑ x ∈ range n, d x * p✝ (C x) + ∑ x ∈ range n, d x * q✝ (C x)) -/ linarith
  --> r : ℝ;  h : 0 ≤ r;  a✝ : SOS q✝
  --> a : ∑ i ∈ range m, f i * q✝ ((fun i v => ∑ k ∈ range n, t i k * C k v) i) ≤ ∑ i ∈ range T, q✝ ((fun i v => ∑ k ∈ range n, V i k * C k v) i) + ∑ k ∈ range n, d k * q✝ (C k)
  --> ⊢ ∑ i ∈ range m, f i * (fun Z => r * q✝ Z) … ≤ ∑ i ∈ range T, (fun Z => r * q✝ Z) … + ∑ k ∈ range n, d k * (fun Z => r * q✝ Z) (C k)
  | @mul r _ h _ a => simp only [mul_left_comm _ r, ← mul_sum, ← mul_add]; /-> ⊢ (r * ∑ i ∈ range m, f i * q✝ fun v => ∑ k ∈ range n, t i k * C k v) ≤ r * ((∑ i ∈ range T, q✝ fun v => ∑ k ∈ range n, V i k * C k v) + ∑ i ∈ range n, d i * q✝ (C i)) -/ gcongr

theorem tail_le {I m T T' n : ℕ} {f g d d' : ℕ → ℝ} {Z V V' C F : ℕ → ℕ → ℝ} {Q : (ℕ → ℝ) → (ℕ → ℝ) → ℝ} {Λ}
    (D : Dom m T n f d (fun i => Z (I + i)) V C) (D' : Dom m T' n (fun _ => 3) d' (fun i => Z (I + i)) V' C)
    (sQ : ∀ x y, Q x y = Q y x) (hQ : ∀ y, SOS (Q · y)) (hΛ : IsLin Λ)
    (crude : ∀ x y, Q x y ≤ Λ fun v => x v ^ 2 * y v ^ 2) (g0 : ∀ j < I, 0 ≤ g j) (d0 : ∀ k, 0 ≤ d k)
    (d0' : ∀ k, 0 ≤ d' k) (sF : ∀ i j, F i j = F j i)
    (h1 : ∀ i < m, ∀ j < I, F (I + i) j ≤ f i * (g j * Q (Z (I + i)) (Z j)))
    (h2 : ∀ i < m, ∀ j < m, F (I + i) (I + j) ≤ (f i + f j) * (3 * Q (Z (I + i)) (Z (I + j)))) :
    ∑ i ∈ range (I + m), ∑ j ∈ range (I + m), F i j ≤ ∑ i ∈ range I, ∑ j ∈ range I, F i j +
      2 * (∑ i ∈ range T, (∑ j ∈ range I, g j * Q (V i) (Z j) + ∑ j ∈ range T', Q (V i) (V' j)) +
        Λ fun v => (∑ i ∈ range T, V i v ^ 2) * (∑ k ∈ range n, d' k * C k v ^ 2) +
          (∑ k ∈ range n, d k * C k v ^ 2) * (∑ j ∈ range I, g j * Z j v ^ 2 +
            (∑ j ∈ range T', V' j v ^ 2 + ∑ k ∈ range n, d' k * C k v ^ 2))) := by
  let col := fun x => ∑ j ∈ range I, g j * Q x (Z j) + ∑ j ∈ range m, 3 * Q x (Z (I + j))
  have k := D col (.add (.sum fun j h => (hQ _).mul (g0 j h)) (.sum fun j _ => (hQ _).mul (by norm_num)))
  --> k : ∑ i ∈ range m, f i * col ((fun i => Z (I + i)) i) ≤ ∑ i ∈ range T, col (V i) + ∑ k ∈ range n, d k * col (C k)
  have k' := fun x => D' (Q x) (by simpa only [sQ _ x] using hQ x)
  --> k' : ∀ (x : ℕ → ℝ), ∑ i ∈ range m, (fun x => 3) i * Q x ((fun i => Z (I + i)) i) ≤ ∑ i ∈ range T', Q x (V' i) + ∑ k ∈ range n, d' k * Q x (C k)
  have cr : ∀ (x : ℕ → ℝ) (N : ℕ) (c : ℕ → ℝ) (Y : ℕ → ℕ → ℝ), (∀ k < N, 0 ≤ c k) →
      ∑ k ∈ range N, c k * Q x (Y k) ≤ Λ fun v => x v ^ 2 * ∑ k ∈ range N, c k * Y k v ^ 2 := by
    intro x N c Y h
    --> x : ℕ → ℝ;  N : ℕ;  c : ℕ → ℝ;  Y : ℕ → ℕ → ℝ;  h : ∀ k < N, 0 ≤ c k
    simp only [mul_sum, mul_left_comm _ (c _), hΛ (range N)]
    --> ⊢ ∑ k ∈ range N, c k * Q x (Y k) ≤ ∑ k ∈ range N, c k * Λ fun v => x v ^ 2 * Y k v ^ 2
    exact sum_le_sum fun k hk => mul_le_mul_of_nonneg_left (crude _ _) (h k (mem_range.1 hk))
  have a1 : ∑ i ∈ range T, col (V i) ≤
      ∑ i ∈ range T, (∑ j ∈ range I, g j * Q (V i) (Z j) + ∑ j ∈ range T', Q (V i) (V' j)) +
        Λ fun v => (∑ i ∈ range T, V i v ^ 2) * ∑ k ∈ range n, d' k * C k v ^ 2 := by
    simp only [sum_mul, hΛ.map_sum]; rw [← sum_add_distrib]
    --> ⊢ ∑ i ∈ range T, col (V i) ≤ ∑ x ∈ range T, (∑ j ∈ range I, g j * Q (V x) (Z j) + ∑ j ∈ range T', Q (V x) (V' j) + Λ fun v => V x v ^ 2 * ∑ k ∈ range n, d' k * C k v ^ 2)
    exact sum_le_sum fun i _ => by simp only [col]; /-> i : ℕ;  x✝ : i ∈ range T  ⊢ ∑ j ∈ range I, g j * Q (V i) (Z j) + ∑ j ∈ range m, 3 * Q (V i) (Z (I + j)) ≤ ∑ j ∈ range I, g j * Q (V i) (Z j) + ∑ j ∈ range T', Q (V i) (V' j) + Λ fun v => V i v ^ 2 * ∑ k ∈ range n, d' k * C k v ^ 2 -/ linarith [k' (V i), cr (V i) n d' C fun k _ => d0' k]
  have a2 : ∑ k ∈ range n, d k * col (C k) ≤ Λ fun v => (∑ k ∈ range n, d k * C k v ^ 2) *
      (∑ j ∈ range I, g j * Z j v ^ 2 + (∑ j ∈ range T', V' j v ^ 2 + ∑ k ∈ range n, d' k * C k v ^ 2)) := by
    simp only [sum_mul, mul_assoc, hΛ (range n)]
    --> ⊢ ∑ k ∈ range n, d k * col (C k) ≤ ∑ k ∈ range n, d k * Λ fun v => C k v ^ 2 * …
    refine sum_le_sum fun k _ => mul_le_mul_of_nonneg_left ?_ (d0 k)
    --> k : ℕ;  x✝ : k ∈ range n  ⊢ col (C k) ≤ …
    have := cr (C k) T' (fun _ => 1) V' (by simp)
    --> this : ∑ k_1 ∈ range T', 1 * Q (C k) (V' k_1) ≤ Λ fun v => C k v ^ 2 * ∑ k ∈ range T', 1 * V' k v ^ 2
    simp only [col, mul_add, hΛ.map_add, one_mul] at this ⊢
    --> this : ∑ x ∈ range T', Q (C k) (V' x) ≤ Λ fun v => C k v ^ 2 * ∑ x ∈ range T', V' x v ^ 2
    --> ⊢ ∑ j ∈ range I, g j * Q (C k) (Z j) + ∑ j ∈ range m, 3 * Q (C k) (Z (I + j)) ≤ (Λ fun v => C k v ^ 2 * ∑ j ∈ range I, g j * Z j v ^ 2) + ((Λ fun v => C k v ^ 2 * ∑ j ∈ range T', V' j v ^ 2) + Λ fun v => C k v ^ 2 * ∑ k ∈ range n, d' k * C k v ^ 2)
    linarith [k' (C k), cr (C k) n d' C fun k _ => d0' k, cr (C k) I g Z g0]
  have b1 := sum_le_sum fun i hi => sum_le_sum fun j hj => h1 i (mem_range.1 hi) j (mem_range.1 hj)
  --> b1 : ∑ i ∈ range m, ∑ i_1 ∈ range I, F (I + i) i_1 ≤ ∑ i ∈ range m, ∑ i_1 ∈ range I, f i * (g i_1 * Q (Z (I + i)) (Z i_1))
  have b2 := sum_le_sum fun i hi => sum_le_sum fun j hj => h2 i (mem_range.1 hi) j (mem_range.1 hj)
  --> b2 : ∑ i ∈ range m, ∑ i_1 ∈ range m, F (I + i) (I + i_1) ≤ ∑ i ∈ range m, ∑ i_1 ∈ range m, (f i + f i_1) * (3 * Q (Z (I + i)) (Z (I + i_1)))
  have e1 : ∑ j ∈ range I, ∑ i ∈ range m, F j (I + i) = ∑ i ∈ range m, ∑ j ∈ range I, F (I + i) j := by
    rw [sum_comm]; /-> ⊢ ∑ y ∈ range m, ∑ x ∈ range I, F x (I + y) = ∑ i ∈ range m, ∑ j ∈ range I, F (I + i) j -/ simp only [sF (I + _)]
  have e2 : ∑ i ∈ range m, ∑ j ∈ range m, f j * (3 * Q (Z (I + i)) (Z (I + j))) =
      ∑ i ∈ range m, ∑ j ∈ range m, f i * (3 * Q (Z (I + i)) (Z (I + j))) := by
    rw [sum_comm]; /-> ⊢ ∑ y ∈ range m, ∑ x ∈ range m, f y * (3 * Q (Z (I + x)) (Z (I + y))) = … -/ exact sum_congr rfl fun _ _ => sum_congr rfl fun _ _ => by rw [sQ]
  have e3 : ∑ i ∈ range m, f i * col (Z (I + i)) = ∑ i ∈ range m, ∑ j ∈ range I, f i * (g j * Q (Z (I + i)) (Z j)) +
      ∑ i ∈ range m, ∑ j ∈ range m, f i * (3 * Q (Z (I + i)) (Z (I + j))) := by
    simp only [col, mul_add, mul_sum, sum_add_distrib]
  have e4 : ∑ i ∈ range (I + m), ∑ j ∈ range (I + m), F i j = ∑ i ∈ range I, ∑ j ∈ range I, F i j +
      2 * ∑ i ∈ range m, ∑ j ∈ range I, F (I + i) j + ∑ i ∈ range m, ∑ j ∈ range m, F (I + i) (I + j) := by
    simp only [sum_range_add, sum_add_distrib, e1]; /-> ⊢ ∑ x ∈ range I, ∑ j ∈ range I, F x j + ∑ x ∈ range m, ∑ j ∈ range I, F (I + x) j + (∑ x ∈ range m, ∑ j ∈ range I, F (I + x) j + ∑ x ∈ range m, ∑ x_1 ∈ range m, F (I + x) (I + x_1)) = ∑ x ∈ range I, ∑ j ∈ range I, F x j + 2 * ∑ x ∈ range m, ∑ j ∈ range I, F (I + x) j + ∑ x ∈ range m, ∑ x_1 ∈ range m, F (I + x) (I + x_1) -/ ring
  simp only [add_mul, sum_add_distrib] at b2
  --> b2 : … ≤ ∑ x ∈ range m, ∑ x_1 ∈ range m, f x * (3 * Q (Z (I + x)) (Z (I + x_1))) + ∑ x ∈ range m, ∑ x_1 ∈ range m, f x_1 * (3 * Q (Z (I + x)) (Z (I + x_1)))
  rw [hΛ.map_add]
  --> ⊢ … ≤ ∑ i ∈ range I, ∑ j ∈ range I, F i j + 2 * (… + ((Λ fun v => …) + Λ fun v => …))
  linarith

/-- One quadratic form that bounds `HL` for all large `a`. -/
theorem tailL {n M : ℕ} {lam y β : ℕ → ℝ} (hl : ∀ l < n, 0 ≤ lam l) {a A γ R κ κ' : ℝ} (h0 : 0 < A) (h : A ≤ a)
    (hM : M ≤ n) (hy : ∀ l < n, M ≤ l → y l = 0) (γ0 : 0 < γ)
    (hR : R = ∑ k ∈ range n, β k ^ 2 / (A + lam k) + 1 / γ) (h1 : 2 / A ≤ κ) (h2 : 2 / A ≤ κ' * R) :
    HL n lam β γ a y ≤ 2 * R * (∑ l ∈ range M, β l ^ 2 * y l ^ 2 + κ * ∑ l ∈ range M, β l ^ 2 * lam l * y l ^ 2 +
      κ' * (∑ l ∈ range M, β l ^ 2 * y l) ^ 2) := by
  refine (quickL_ge hl h0 h hM hy β γ).trans ?_
  --> ⊢ 2 * ((∑ k ∈ range n, β k ^ 2 / (A + lam k) + 1 / γ) * ∑ l ∈ range M, β l ^ 2 * y l ^ 2 + A * (∑ l ∈ range M, β l ^ 2 / (A + lam l) * y l) ^ 2) ≤ …
  have p : ∀ l ∈ range M, 0 ≤ lam l := fun l h => hl l ((mem_range.1 h).trans_le hM)
  have r : ∑ k ∈ range M, β k ^ 2 / (A + lam k) ≤ R := hR ▸ le_add_of_le_of_nonneg
    (sum_le_sum_of_subset_of_nonneg (range_mono hM) fun l h _ => by have := hl l (mem_range.1 h); /-> l : ℕ;  h : l ∈ range n;  x✝ : l ∉ range M;  this : 0 ≤ lam l  ⊢ 0 ≤ β l ^ 2 / (A + lam l) -/ positivity)
    (by positivity)
  have R0 : 0 ≤ R := (sum_nonneg fun l h => by have := p l h; positivity).trans r
  have C0 : 0 ≤ ∑ l ∈ range M, β l ^ 2 * lam l * y l ^ 2 := sum_nonneg fun l h => by have := p l h; /-> l : ℕ;  h : l ∈ range M;  this : 0 ≤ lam l  ⊢ 0 ≤ β l ^ 2 * lam l * y l ^ 2 -/ positivity
  have cs := (sum_sq_le_sum_mul_sum_of_sq_le_mul (range M) (r := fun l => β l ^ 2 / (A + lam l) * lam l * y l)
    (f := fun l => β l ^ 2 / (A + lam l)) (g := fun l => β l ^ 2 * lam l * y l ^ 2)
    (fun l h => by have := p l h; positivity) (fun l h => by have := p l h; positivity) fun l h => by
      --> l : ℕ;  h : l ∈ range M
      --> ⊢ (β l ^ 2 / (A + lam l) * lam l * y l) ^ 2 ≤ β l ^ 2 / (A + lam l) * (β l ^ 2 * lam l * y l ^ 2)
      have := p l h
      --> this : 0 ≤ lam l
      calc _ ≤ _ + (β l ^ 2 / (A + lam l) * y l) ^ 2 * lam l * A := le_add_of_nonneg_right (by positivity)
        _ = _ := by field_simp; ring).trans (mul_le_mul_of_nonneg_right r C0)
  --> cs : (∑ i ∈ range M, β i ^ 2 / (A + lam i) * lam i * y i) ^ 2 ≤ R * ∑ i ∈ range M, β i ^ 2 * lam i * y i ^ 2
  have e : ∑ l ∈ range M, β l ^ 2 / (A + lam l) * y l =
      (∑ l ∈ range M, β l ^ 2 * y l - ∑ l ∈ range M, β l ^ 2 / (A + lam l) * lam l * y l) / A := by
    rw [← sum_sub_distrib, sum_div]; /-> ⊢ … = ∑ i ∈ range M, (β i ^ 2 * y i - β i ^ 2 / (A + lam i) * lam i * y i) / A -/ exact sum_congr rfl fun l h => by have := p l h; field_simp; /-> l : ℕ;  h : l ∈ range M;  this : 0 ≤ lam l  ⊢ β l ^ 2 * A * y l = β l ^ 2 * y l * (A + lam l - lam l) -/ ring
  rw [← hR, e]
  --> ⊢ 2 * (R * ∑ l ∈ range M, β l ^ 2 * y l ^ 2 + A * ((∑ l ∈ range M, β l ^ 2 * y l - ∑ l ∈ range M, β l ^ 2 / (A + lam l) * lam l * y l) / A) ^ 2) ≤ …
  generalize ∑ l ∈ range M, β l ^ 2 * y l = u at *
  --> u : ℝ
  --> e : ∑ l ∈ range M, β l ^ 2 / (A + lam l) * y l = (u - ∑ l ∈ range M, β l ^ 2 / (A + lam l) * lam l * y l) / A
  --> ⊢ 2 * (… + A * ((u - …) / A) ^ 2) ≤ 2 * R * (… + κ' * u ^ 2)
  generalize ∑ l ∈ range M, β l ^ 2 / (A + lam l) * lam l * y l = v at *
  --> v : ℝ;  cs : v ^ 2 ≤ R * ∑ i ∈ range M, β i ^ 2 * lam i * y i ^ 2
  --> e : ∑ l ∈ range M, β l ^ 2 / (A + lam l) * y l = (u - v) / A  ⊢ 2 * (… + A * ((u - v) / A) ^ 2) ≤ …
  have : A * ((u - v) / A) ^ 2 + (u + v) ^ 2 / A = 2 / A * u ^ 2 + 2 / A * v ^ 2 := by field_simp; /-> ⊢ (u - v) ^ 2 + (u + v) ^ 2 = 2 * (u ^ 2 + v ^ 2) -/ ring
  linarith [mul_le_mul_of_nonneg_right h2 (sq_nonneg u), div_nonneg (sq_nonneg (u + v)) h0.le,
    mul_le_mul h1 cs (sq_nonneg v) (le_trans (by positivity) h1)]

/-- One quadratic form that bounds `HU` for all large `a`. -/
theorem tailU {n M : ℕ} {mu y β : ℕ → ℝ} (hl : ∀ l < n, 0 < mu l) {a A R κ g : ℝ} (h0 : 0 < A) (h : A ≤ a)
    (hM : M ≤ n) (hy : ∀ l < n, M ≤ l → y l = 0) (hg : a ≤ A * g)
    (hR : R = ∑ k ∈ range n, β k ^ 2 * mu k / (A + mu k) + β n ^ 2) (h1 : 2 / A ≤ κ) (z) :
    HU n mu β a (fun l => if l = n then z else y l + z) ≤ 2 * R * A * (g *
      (∑ l ∈ range M, β l ^ 2 * (y l + z) ^ 2 + κ * ∑ l ∈ range M, β l ^ 2 * mu l * y l ^ 2 +
        (∑ l ∈ range (n + 1 - M), β (M + l) ^ 2) * z ^ 2)) := by
  refine (quickU_ge hl h0 h hM hy β z).trans ?_
  --> ⊢ 2 * ((∑ k ∈ range n, β k ^ 2 * mu k / (A + mu k) + β n ^ 2) * (a * (∑ l ∈ range M, β l ^ 2 * y l ^ 2 + z * (2 * ∑ l ∈ range M, β l ^ 2 * y l + z * ∑ l ∈ range (n + 1), β l ^ 2)) + 2 * …)) ≤ 2 * R * A * (g * (∑ l ∈ range M, β l ^ 2 * (y l + z) ^ 2 + κ * ∑ l ∈ range M, β l ^ 2 * mu l * y l ^ 2 + …))
  have R0 : 0 ≤ R := hR ▸ add_nonneg (sum_nonneg fun l h => by have := hl l (mem_range.1 h); positivity) (sq_nonneg _)
  have C0 : 0 ≤ ∑ l ∈ range M, β l ^ 2 * mu l * y l ^ 2 :=
    sum_nonneg fun l h => by have := hl l ((mem_range.1 h).trans_le hM); /-> l : ℕ;  h : l ∈ range M;  this : 0 < mu l  ⊢ 0 ≤ β l ^ 2 * mu l * y l ^ 2 -/ positivity
  have e : ∑ l ∈ range M, β l ^ 2 * y l ^ 2 + z * (2 * ∑ l ∈ range M, β l ^ 2 * y l + z * ∑ l ∈ range (n + 1), β l ^ 2) =
      ∑ l ∈ range M, β l ^ 2 * (y l + z) ^ 2 + (∑ l ∈ range (n + 1 - M), β (M + l) ^ 2) * z ^ 2 := by
    have : ∀ l, β l ^ 2 * (y l + z) ^ 2 = β l ^ 2 * y l ^ 2 + 2 * z * (β l ^ 2 * y l) + z ^ 2 * β l ^ 2 := fun l => by ring
    conv_lhs => rw [show n + 1 = M + (n + 1 - M) by omega, sum_range_add]
    --> ⊢ ∑ l ∈ range M, β l ^ 2 * y l ^ 2 + z * (2 * ∑ l ∈ range M, β l ^ 2 * y l + z * (∑ x ∈ range M, β x ^ 2 + ∑ x ∈ range (n + 1 - M), β (M + x) ^ 2)) = …
    simp only [this, sum_add_distrib, ← mul_sum]; /-> ⊢ … = ∑ l ∈ range M, β l ^ 2 * y l ^ 2 + 2 * z * ∑ l ∈ range M, β l ^ 2 * y l + z ^ 2 * ∑ x ∈ range M, β x ^ 2 + (∑ x ∈ range (n + 1 - M), β (M + x) ^ 2) * z ^ 2 -/ ring
  have κ0 : 0 ≤ κ := le_trans (by positivity) h1
  have : 2 ≤ κ * (A * g) := ((div_le_iff₀ h0).1 h1).trans (mul_le_mul_of_nonneg_left (h.trans hg) κ0)
  rw [← hR, e]
  --> ⊢ 2 * (R * (a * (… + …) + 2 * ∑ l ∈ range M, β l ^ 2 * mu l * y l ^ 2)) ≤ 2 * R * A * (g * (∑ l ∈ range M, β l ^ 2 * (y l + z) ^ 2 + κ * ∑ l ∈ range M, β l ^ 2 * mu l * y l ^ 2 + (∑ l ∈ range (n + 1 - M), β (M + l) ^ 2) * z ^ 2))
  calc _ ≤ 2 * (R * (A * g * (∑ l ∈ range M, β l ^ 2 * (y l + z) ^ 2 + (∑ l ∈ range (n + 1 - M), β (M + l) ^ 2) * z ^ 2) +
      κ * (A * g) * ∑ l ∈ range M, β l ^ 2 * mu l * y l ^ 2)) := by gcongr
    _ = _ := by ring

end Anyon
end

/-! # The numerical facts supply the hypotheses -/
noncomputable section
namespace Anyon
open Finset

lemma sandwich_symm (m : ℕ) (T G : ℕ → ℕ → ℝ) (h : ∀ a < m, ∀ b < m, G a b = G b a) (i j) :
    ∑ a ∈ range m, T i a * ∑ b ∈ range m, G a b * T j b =
      ∑ a ∈ range m, T j a * ∑ b ∈ range m, G a b * T i b := by
  simp only [mul_sum]; rw [sum_comm]
  --> ⊢ ∑ y ∈ range m, ∑ x ∈ range m, T i x * (G x y * T j y) = ∑ x ∈ range m, ∑ i_1 ∈ range m, T j x * (G x i_1 * T i i_1)
  exact sum_congr rfl fun a ha => sum_congr rfl fun b hb => by
    --> a : ℕ;  ha : a ∈ range m;  b : ℕ;  hb : b ∈ range m
    --> ⊢ T i b * (G b a * T j a) = T j a * (G a b * T i b)
    rw [h a (mem_range.1 ha) b (mem_range.1 hb)]; /-> ⊢ T i b * (G b a * T j a) = T j a * (G b a * T i b) -/ ring

lemma Modes.symm {n u u' z d G} (M : Modes n u u' z d G) {a b} (ha : a < n) (hb : b < n) :
    G a b = G b a ∧ d b - z b * G a b = d a - z a * G b a := by
  rw [← M.gram a ha b hb, ← M.gram b hb a ha, ← (M.mode a).green (M.mode b), ← (M.mode b).green (M.mode a)]
  --> ⊢ ((J fun x => u a x * u b x) = J fun x => u b x * u a x) ∧ (J fun x => u' a x * u' b x) = J fun x => u' b x * u' a x
  simp only [mul_comm, and_self]

lemma ten_sum (n f) (s : Finset ℕ) (C : ℕ → ℕ → ℕ → ℝ) (x y) :
    ten n n f f (fun i j => ∑ q ∈ s, C q i j) x y = ∑ q ∈ s, ten n n f f (C q) x y := by
  simp only [ten, sum_mul]; rw [sum_comm (s := s)]; /-> ⊢ ∑ x_1 ∈ range n, ∑ x_2 ∈ range n, ∑ i ∈ s, C i x_1 x_2 * (f x_1 x * f x_2 y) = ∑ y_1 ∈ range n, ∑ x_1 ∈ s, ∑ j ∈ range n, C x_1 y_1 j * (f y_1 x * f j y) -/ exact sum_congr rfl fun _ _ => sum_comm
lemma ten_mul (n f) (r : ℝ) (C : ℕ → ℕ → ℝ) (x y) :
    ten n n f f (fun i j => r * C i j) x y = r * ten n n f f C x y := by
  simp only [ten, mul_sum, mul_assoc]
lemma ten_sub (n f) (B C : ℕ → ℕ → ℝ) (x y) :
    ten n n f f (fun i j => B i j - C i j) x y = ten n n f f B x y - ten n n f f C x y := by
  simp only [ten, sub_mul, sum_sub_distrib]
lemma ten_one (n f) (z : ℕ → ℝ) (x y) : ten n n f f (fun i j => z i * z j) x y =
    (∑ i ∈ range n, z i * f i x) * ∑ i ∈ range n, z i * f i y := by
  simp only [ten, sum_mul_sum, mul_mul_mul_comm (z _) (f _ _)]

open Numerics

def Apart : Prop := ∀ b < 2, ∀ i < n, ∀ m < n + b, given b 1 i ≠ given b 0 m

lemma triangle_eq (A : Apart) (t i j) : triangle t i j = if i < j then 0 else entry t i j := by
  unfold triangle; split_ifs with _ h <;> try rfl
  --> _ : ¬i < j
  --> h : j < i ∧ i < n ∧ given 0 1 i ≠ given 0 1 j ∧ given 0 0 i ≠ given 0 0 j ∧ given 1 1 i ≠ given 1 1 j
  --> ⊢ shortcut t i j = entry t i j
  obtain ⟨lt, hi, h1, h2, h3⟩ := h
  --> lt : j < i;  hi : i < n;  h1 : given 0 1 i ≠ given 0 1 j;  h2 : given 0 0 i ≠ given 0 0 j
  --> h3 : given 1 1 i ≠ given 1 1 j
  have hj := lt.trans hi
  --> hj : j < n
  have ne := fun b hb i hi m hm => sub_ne_zero.2 (A b hb i hi m hm)
  --> ne : ∀ b < 2, ∀ i < n, ∀ m < n + b, given b 1 i - given b 0 m ≠ 0
  have four : t = 2 ∨ t = 3 ∨ (t = 6 ∨ t = 7) ∨ t ≠ 2 ∧ t ≠ 3 ∧ t ≠ 6 ∧ t ≠ 7 := by omega
  rcases four with rfl | rfl | h | h
  --> ⊢ shortcut 2 i j = entry 2 i j
  · simp only [shortcut, entry, fraction, Nat.reduceEqDiff, if_true, if_false]
    --> ⊢ (scale 0 i * ∑ a ∈ range n, given 0 2 a * U 0 j a - scale 0 j * ∑ a ∈ range n, given 0 2 a * U 0 i a) / (given 0 1 i - given 0 1 j) = ∑ a ∈ range n, U 0 i a * U 0 j a
    rw [div_eq_iff (sub_ne_zero.2 h1), mul_sum, mul_sum, sum_mul, ← sum_sub_distrib]
    --> ⊢ ∑ x ∈ range n, (scale 0 i * (given 0 2 x * U 0 j x) - scale 0 j * (given 0 2 x * U 0 i x)) = ∑ i_1 ∈ range n, U 0 i i_1 * U 0 j i_1 * (given 0 1 i - given 0 1 j)
    refine sum_congr rfl fun a ha => ?_
    --> a : ℕ;  ha : a ∈ range n
    --> ⊢ scale 0 i * (given 0 2 a * U 0 j a) - scale 0 j * (given 0 2 a * U 0 i a) = U 0 i a * U 0 j a * (given 0 1 i - given 0 1 j)
    have := ne 0 two_pos i hi a (mem_range.1 ha); have := ne 0 two_pos j hj a (mem_range.1 ha)
    --> this✝ : given 0 1 i - given 0 0 a ≠ 0;  this : given 0 1 j - given 0 0 a ≠ 0
    simp only [U, cauchy, if_true, hi.ne, hj.ne, if_false]; field_simp; /-> ⊢ scale 0 i * given 0 2 a ^ 2 * scale 0 j * (given 0 1 i - given 0 0 a - (given 0 1 j - given 0 0 a)) = scale 0 i * given 0 2 a ^ 2 * scale 0 j * (given 0 1 i - given 0 1 j) -/ ring
  --> ⊢ shortcut 3 i j = entry 3 i j
  · simp only [shortcut, entry, fraction, Nat.reduceEqDiff, if_true, if_false]
    --> ⊢ (given 0 2 j * ∑ a ∈ range n, scale 0 a * EU 0 i a * (given 0 0 i - given 0 0 0) / (given 0 1 a - given 0 0 0) - given 0 2 i * ∑ a ∈ range n, scale 0 a * EU 0 j a * (given 0 0 j - given 0 0 0) / (given 0 1 a - given 0 0 0)) / (given 0 0 i - given 0 0 j) = ∑ a ∈ range n, EU 0 i a * Ut 0 j a
    rw [div_eq_iff (sub_ne_zero.2 h2), mul_sum, mul_sum, sum_mul, ← sum_sub_distrib]
    --> ⊢ ∑ x ∈ range n, (given 0 2 j * (scale 0 x * EU 0 i x * (given 0 0 i - given 0 0 0) / (given 0 1 x - given 0 0 0)) - given 0 2 i * (scale 0 x * EU 0 j x * (given 0 0 j - given 0 0 0) / (given 0 1 x - given 0 0 0))) = ∑ i_1 ∈ range n, EU 0 i i_1 * Ut 0 j i_1 * (given 0 0 i - given 0 0 j)
    refine sum_congr rfl fun a ha => ?_
    --> a : ℕ;  ha : a ∈ range n
    --> ⊢ given 0 2 j * (scale 0 a * EU 0 i a * (given 0 0 i - given 0 0 0) / (given 0 1 a - given 0 0 0)) - given 0 2 i * (scale 0 a * EU 0 j a * (given 0 0 j - given 0 0 0) / (given 0 1 a - given 0 0 0)) = EU 0 i a * Ut 0 j a * (given 0 0 i - given 0 0 j)
    rw [mem_range] at ha
    --> ha : a < n
    have := ne 0 two_pos a ha i hi; have := ne 0 two_pos a ha j hj; have := ne 0 two_pos a ha 0 (by omega)
    --> this✝¹ : given 0 1 a - given 0 0 i ≠ 0;  this✝ : given 0 1 a - given 0 0 j ≠ 0
    --> this : given 0 1 a - given 0 0 0 ≠ 0
    simp only [EU, Ut, U, cauchy, if_true, ha.ne, if_false]; field_simp; /-> ⊢ given 0 2 j * scale 0 a ^ 2 * (level 0 1 a - 5.0625) * given 0 2 i * ((given 0 0 i - given 0 0 0) * (given 0 1 a - given 0 0 j) - (given 0 1 a - given 0 0 i) * (given 0 0 j - given 0 0 0)) = given 0 2 j * scale 0 a ^ 2 * (level 0 1 a - 5.0625) * given 0 2 i * (given 0 1 a - given 0 0 0) * (given 0 0 i - given 0 0 j) -/ ring
  --> h : t = 6 ∨ t = 7
  · rcases h with rfl | rfl <;>
    · simp only [shortcut, entry, fraction, Nat.reduceEqDiff, if_true, if_false, or_true, true_or]
      rw [sum_range_succ', add_left_inj, div_eq_iff (sub_ne_zero.2 h3), mul_sum, mul_sum, sum_mul, ← sum_sub_distrib]
      refine sum_congr rfl fun a ha => ?_
      rw [mem_range] at ha
      have := ne 1 one_lt_two i hi (a + 1) (by omega); have := ne 1 one_lt_two j hj (a + 1) (by omega)
      simp only [EU, U, fixed, cauchy, if_true, hi, hj, hi.ne, hj.ne, if_false, Nat.add_one_ne_zero]; field_simp; ring
  --> h : t ≠ 2 ∧ t ≠ 3 ∧ t ≠ 6 ∧ t ≠ 7
  · simp [shortcut, h]

lemma matrix_eq (A : Apart) (t) (h : ∀ i j, entry t i j = entry t j i) : Numerics.matrix t = entry t := by
  ext i j; simp only [Numerics.matrix, triangle_eq A]; /-> i j : ℕ  ⊢ (if i < j then if j < i then 0 else entry t j i else if i < j then 0 else entry t i j) = entry t i j -/ split_ifs <;> first | omega | rfl | exact h _ _

lemma matrix_sandwich (ap : Apart) (t m) (A B : ℕ → ℕ → ℝ)
    (e : ∀ i j, entry t i j = ∑ a ∈ range m, A i a * ∑ b ∈ range m, B a b * A j b)
    (h : ∀ a < m, ∀ b < m, B a b = B b a) :
    Numerics.matrix t = fun i j => ∑ a ∈ range m, A i a * ∑ b ∈ range m, B a b * A j b :=
  (matrix_eq ap t fun i j => by rw [e, e, sandwich_symm m A B h]).trans (funext₂ e)

lemma modes_exist (b) (hc : Real.cos 2.25 ≠ 0) (hn : 0 < n)
    (h : rate b 0 = 0 ∧ ∀ i < n + 1, ∀ j < n + 1, i = j ∨ zz b i ≠ zz b j) :
    ∃ u u', Modes (n + 1) u u' (zz b) (dd b) (G b) := by
  refine exists_modes (fun a => ?_) (by simp [zz, hn.ne, h.1]) h.2 (by simp [G])
  --> a : ℕ  ⊢ ∃ u u', Mode u u' (zz b a) (dd b a)
  unfold zz dd; split_ifs
  --> h✝ : b = 0 ∧ a = n  ⊢ ∃ u u', Mode u u' (-2.25 ^ 2) (-2.25 * Real.sin 2.25 / Real.cos 2.25)
  · exact mode_cos _ (by norm_num) hc
  --> h✝ : ¬(b = 0 ∧ a = n)
  --> ⊢ ∃ u u', Mode u u' (rate b a ^ 2) (rate b a * (1 - Real.exp (-rate b a) ^ 2) / (1 + Real.exp (-rate b a) ^ 2))
  · simpa using mode_cosh (rate b a)

lemma zz_nonneg {b k} (h : k < n + b) : 0 ≤ zz b k := by
  rw [zz, if_neg (by omega)]; /-> ⊢ 0 ≤ rate b k ^ 2 -/ positivity

lemma regular_iff {b j} : regular b j = 1 ↔ 0 < j ∧ j < n ∧ 0 < given b 0 j := by
  unfold regular; /-> ⊢ (if 0 < j ∧ j < n ∧ 0 < given b 0 j then 1 else 0) = 1 ↔ 0 < j ∧ j < n ∧ 0 < given b 0 j -/ split_ifs with h <;> simp only [h, zero_ne_one, and_self]

lemma pull_eq {b j} (h : regular b j = 1) (a) : (1 - slack) * given b 3 j * pull b a =
    ∑ k ∈ range (n + b), G b a k * (zz b k + given b 0 j) * T b j k := by
  obtain ⟨j0, -, pos⟩ := regular_iff.1 h
  --> j0 : 0 < j;  pos : 0 < given b 0 j
  rw [pull, mul_sum]; refine sum_congr rfl fun k hk => ?_
  --> k : ℕ;  hk : k ∈ range (n + b)
  --> ⊢ (1 - slack) * given b 3 j * (G b a k * given b 4 k) = G b a k * (zz b k + given b 0 j) * T b j k
  have := zz_nonneg (mem_range.1 hk)
  --> this : 0 ≤ zz b k
  rw [T, if_neg (by omega)]; /-> ⊢ … = G b a k * (zz b k + given b 0 j) * ((1 - slack) * given b 3 j * given b 4 k / (zz b k + given b 0 j)) -/ field_simp

lemma GT_eq {b} (hb : b < 2) (hz : ∀ i < n + 1, ∀ j < n + 1, i = j ∨ zz b i ≠ zz b j) (j a) :
    Numerics.GT b j a = ∑ k ∈ range (n + b), G b a k * T b j k := by
  rw [Numerics.GT]; split_ifs with h; swap; /-> h : ¬(regular b j = 1 ∧ a < n ∧ n / 2 < max j a)  ⊢ ∑ k ∈ range (n + b), G b a k * T b j k = ∑ k ∈ range (n + b), G b a k * T b j k -/ rfl
  --> h : regular b j = 1 ∧ a < n ∧ n / 2 < max j a
  --> ⊢ ((1 - slack) * given b 3 j * pull b a + dd b a * edge b j - Numerics.slope b j) / (zz b a + given b 0 j) = …
  rw [div_eq_iff (add_pos_of_nonneg_of_pos (zz_nonneg (by omega)) (regular_iff.1 h.1).2.2).ne', pull_eq h.1,
    edge, Numerics.slope, mul_sum, sum_mul, ← sum_add_distrib, ← sum_sub_distrib]
  --> ⊢ ∑ x ∈ range (n + b), (G b a x * (zz b x + given b 0 j) * T b j x + dd b a * T b j x - dd b x * T b j x) = ∑ i ∈ range (n + b), G b a i * T b j i * (zz b a + given b 0 j)
  refine sum_congr rfl fun k hk => ?_
  --> k : ℕ;  hk : k ∈ range (n + b)
  --> ⊢ G b a k * (zz b k + given b 0 j) * T b j k + dd b a * T b j k - dd b k * T b j k = G b a k * T b j k * (zz b a + given b 0 j)
  by_cases e : a = k
  --> e : a = k
  · subst e; /-> hk : a ∈ range (n + b)  ⊢ G b a a * (zz b a + given b 0 j) * T b j a + dd b a * T b j a - dd b a * T b j a = G b a a * T b j a * (zz b a + given b 0 j) -/ ring
  --> e : ¬a = k
  have := sub_ne_zero.2 ((hz a (by omega) k (by have := mem_range.1 hk; omega)).resolve_left e)
  --> this : zz b a - zz b k ≠ 0
  rw [G, if_neg e]; field_simp; /-> ⊢ T b j k * ((dd b a - dd b k) * (zz b k + given b 0 j) + dd b a * (zz b a - zz b k) - dd b k * (zz b a - zz b k)) = (dd b a - dd b k) * T b j k * (zz b a + given b 0 j) -/ ring

lemma KT_eq (hz : ∀ i < n + 1, ∀ j < n + 1, i = j ∨ zz 1 i ≠ zz 1 j) (j a) :
    KT j a = ∑ k ∈ range (n + 1), K 1 a k * T 1 j k := by
  rw [KT]; split_ifs with h; swap; /-> h : ¬(regular 1 j = 1 ∧ n / 6 < j)  ⊢ ∑ k ∈ range (n + 1), K 1 a k * T 1 j k = ∑ k ∈ range (n + 1), K 1 a k * T 1 j k -/ rfl
  --> h : regular 1 j = 1 ∧ n / 6 < j
  --> ⊢ Numerics.slope 1 j - (1 - slack) * given 1 3 j * pull 1 a + given 1 0 j * GT 1 j a = …
  rw [pull_eq h.1, GT_eq one_lt_two hz, Numerics.slope, mul_sum, ← sum_sub_distrib, ← sum_add_distrib]
  --> ⊢ ∑ x ∈ range (n + 1), (dd 1 x * T 1 j x - G 1 a x * (zz 1 x + given 1 0 j) * T 1 j x + given 1 0 j * (G 1 a x * T 1 j x)) = …
  exact sum_congr rfl fun k _ => by simp only [K, one_ne_zero, if_false]; /-> k : ℕ;  x✝ : k ∈ range (n + 1)  ⊢ dd 1 k * T 1 j k - G 1 a k * (zz 1 k + given 1 0 j) * T 1 j k + given 1 0 j * (G 1 a k * T 1 j k) = (dd 1 k - zz 1 k * G 1 a k) * T 1 j k -/ ring

lemma zz_shift {a} (h : a < n) : zz 0 a + 5.0625 ≠ 0 := by have := zz_nonneg (b := 0) h; /-> this : 0 ≤ zz 0 a -/ positivity

lemma H_inner (m) (hm : m < n) (a) (ha : a < n) : H m a * (zz 0 a + 5.0625) = (5.0625 - level 0 0 m) * T 0 m a := by
  simp [H, Numerics.inner, ha, hm.ne, zz_shift ha]

lemma H_flux (d0 : dd 0 n ≠ 0) (m) : ∑ a ∈ range (n + 1), H m a * dd 0 a = if m = n then spring else 0 := by
  rw [sum_range_succ, sum_congr rfl fun a ha => by rw [H, if_pos (mem_range.1 ha)]]; /-> ⊢ ∑ a ∈ range n, Numerics.inner m a * dd 0 a + H m n * dd 0 n = if m = n then spring else 0 -/ simp [H, d0]

lemma KH_eq (hz : ∀ i < n + 1, ∀ j < n + 1, i = j ∨ zz 0 i ≠ zz 0 j) (d0 : dd 0 n ≠ 0) (j a) :
    KH j a = ∑ k ∈ range (n + 1), K 0 a k * H j k := by
  rw [KH]; split_ifs with h; swap; /-> h : ¬j < n  ⊢ ∑ k ∈ range (n + 1), K 0 a k * H j k = ∑ k ∈ range (n + 1), K 0 a k * H j k -/ rfl
  --> h : j < n  ⊢ (level 0 0 j - 5.0625) * GT 0 j a = ∑ k ∈ range (n + 1), K 0 a k * H j k
  have e : ∀ k, K 0 a k * H j k = H j k * dd 0 k + -G 0 a k * (H j k * (zz 0 k + 5.0625)) := fun k => by
    --> k : ℕ  ⊢ K 0 a k * H j k = H j k * dd 0 k + -G 0 a k * (H j k * (zz 0 k + 5.0625))
    simp only [K, if_true]; /-> ⊢ (dd 0 k - zz 0 k * G 0 a k - 5.0625 * G 0 a k) * H j k = … -/ ring
  simp only [e, sum_add_distrib, H_flux d0, h.ne, if_false]
  --> ⊢ (level 0 0 j - 5.0625) * GT 0 j a = 0 + ∑ x ∈ range (n + 1), -G 0 a x * (H j x * (zz 0 x + 5.0625))
  rw [sum_range_succ, show zz 0 n + 5.0625 = 0 by norm_num [zz], GT_eq two_pos hz, mul_sum]
  --> ⊢ ∑ i ∈ range (n + 0), (level 0 0 j - 5.0625) * (G 0 a i * T 0 j i) = 0 + (∑ x ∈ range n, … + -G 0 a n * (H j n * 0))
  simp only [mul_zero, add_zero, zero_add]
  --> ⊢ ∑ x ∈ range n, (level 0 0 j - 5.0625) * (G 0 a x * T 0 j x) = …
  exact sum_congr rfl fun k hk => by rw [H_inner j h k (mem_range.1 hk)]; /-> k : ℕ;  hk : k ∈ range n  ⊢ (level 0 0 j - 5.0625) * (G 0 a k * T 0 j k) = -G 0 a k * ((5.0625 - level 0 0 j) * T 0 j k) -/ ring

def Y (b X i j l : ℕ) : ℝ := ∑ q ∈ range (terms b l), mix b l q * piece b X i j (source b l q)

/-- The terms that the fast sums leave out are 0. -/
def Sparse : Prop := ∀ b < 2, ∀ i < cutoff b, ∀ g < 2 * size 4, ∀ m < members b g,
  m < alive b 1 i g ∨ z b 1 i (first b g + m) = 0

lemma dot_eq (S : Sparse) {b X g} (hb : b < 2) (hX : X < 2) (hg : g < 2 * size 4) (i j) :
    dot b X i j g = ∑ m ∈ range (members b g), z b X i (first b g + m) * z b X j (first b g + m) := by
  refine sum_subset (range_mono (by unfold alive; split_ifs <;> omega)) fun m h1 h2 => ?_
  --> m : ℕ;  h1 : m ∈ range (members b g);  h2 : m ∉ range (alive b X i g)
  --> ⊢ z b X i (first b g + m) * z b X j (first b g + m) = 0
  rw [mem_range] at h1 h2
  --> h1 : m < members b g;  h2 : ¬m < alive b X i g
  obtain ⟨rfl, hi⟩ : X = 1 ∧ i < cutoff b := by unfold alive at h2; /-> h2 : ¬m < if X = 0 ∨ cutoff b ≤ i then members b g else min (reaching b (i / width) g) (members b g) -/ split_ifs at h2 <;> omega
  --> ⊢ z b 1 i (first b g + m) * z b 1 j (first b g + m) = 0
  exact mul_eq_zero_of_left ((S b hb i hi g hg m h1).resolve_left h2) _

lemma Y_symm (S : Sparse) {b X} (hb : b < 2) (hX : X < 2) (i j) : Y b X i j = Y b X j i := by
  ext l; refine sum_congr rfl fun q _ => congrArg _ ?_
  --> l q : ℕ;  x✝ : q ∈ range (terms b l)  ⊢ piece b X i j (source b l q) = piece b X j i (source b l q)
  unfold piece; split_ifs
  --> h✝ : source b l q < size 4
  --> ⊢ dot b X i j (2 * source b l q) - dot b X i j (2 * source b l q + 1) = dot b X j i (2 * source b l q) - dot b X j i (2 * source b l q + 1)
  · simp (disch := omega) only [dot_eq S hb hX, mul_comm (z b X i _)]
  --> h✝ : ¬source b l q < size 4  ⊢ 0 = 0
  · rfl

lemma z_turn (hw : width * stretches = n) (b m v) : ∑ i ∈ range n, z b 1 i v * U b i m = z b 0 m v := by
  conv_lhs => rw [← hw, ← sum_block]
  --> ⊢ ∑ L ∈ range stretches, block width (fun i => z b 1 i v * U b i m) L = z b 0 m v
  simp only [z, trimmed, trim, add_sub_cancel_right, one_ne_zero, if_false, if_true, turned, sum_assoc, block, Ut]
  --> ⊢ ∑ L ∈ range stretches, ∑ x ∈ range width, (if width * L + x < n then ∑ q ∈ range (kept b ((width * L + x) / width) v), coefficient b v ((width * L + x) / width) q * basis b (width * L + x) q else 0) * U b (width * L + x) m = ∑ x ∈ range stretches, ∑ a ∈ range width, (∑ i ∈ range (kept b x v), coefficient b v x i * basis b (width * x + a) i) * U b (width * x + a) m
  refine sum_congr rfl fun R hR => sum_congr rfl fun l hl => ?_
  --> R : ℕ;  hR : R ∈ range stretches;  l : ℕ;  hl : l ∈ range width
  --> ⊢ (if width * R + l < n then ∑ q ∈ range (kept b ((width * R + l) / width) v), coefficient b v ((width * R + l) / width) q * basis b (width * R + l) q else 0) * U b (width * R + l) m = (∑ i ∈ range (kept b R v), coefficient b v R i * basis b (width * R + l) i) * U b (width * R + l) m
  rw [mem_range] at hR hl
  --> hR : R < stretches;  hl : l < width
  rw [if_pos (hw ▸ index_lt hR hl), Nat.mul_add_div (by omega), Nat.div_eq_of_lt hl, add_zero]

lemma Y_same (S : Sparse) (hw : width * stretches = n) {b} (hb : b < 2) (N f l x y) :
    ten n n (comb N (U b) f) (comb N (U b) f) (fun i j => Y b 1 i j l) x y =
      ten N N f f (fun i j => Y b 0 i j l) x y := by
  simp only [Y, ten_sum, ten_mul]
  --> ⊢ ∑ x_1 ∈ range (terms b l), mix b l x_1 * ten n n (comb N (U b) f) (comb N (U b) f) (fun i j => piece b 1 i j (source b l x_1)) x y = ∑ x_1 ∈ range (terms b l), mix b l x_1 * ten N N f f (fun i j => piece b 0 i j (source b l x_1)) x y
  refine sum_congr rfl fun q _ => congrArg _ ?_
  --> q : ℕ;  x✝ : q ∈ range (terms b l)
  --> ⊢ ten n n (comb N (U b) f) (comb N (U b) f) (fun i j => piece b 1 i j (source b l q)) x y = ten N N f f (fun i j => piece b 0 i j (source b l q)) x y
  unfold piece; split_ifs
  --> h✝ : source b l q < size 4
  --> ⊢ ten n n (comb N (U b) f) (comb N (U b) f) (fun i j => dot b 1 i j (2 * source b l q) - dot b 1 i j (2 * source b l q + 1)) x y = ten N N f f (fun i j => dot b 0 i j (2 * source b l q) - dot b 0 i j (2 * source b l q + 1)) x y
  · simp (disch := omega) only [dot_eq S hb, ten_sub, ten_sum, ten_one, comb, sum_assoc, z_turn hw]
  --> h✝ : ¬source b l q < size 4
  --> ⊢ ten n n (comb N (U b) f) (comb N (U b) f) (fun i j => 0) x y = ten N N f f (fun i j => 0) x y
  · simp [ten]

def planned (b X i j t B : ℕ) : ℕ := plan b X (i / size 6) (j / size 6) t B

def bottom (b X i j : ℕ) : ℕ := if 0 < shift b X i j then min (planned b X i j 0 nb) (blocks b X i j) else 0

lemma bottom_ok (b X i j) : bottom b X i j ≤ blocks b X i j ∧ (bottom b X i j ≠ 0 → 0 < shift b X i j) := by
  unfold bottom; /-> ⊢ (if 0 < shift b X i j then min (planned b X i j 0 nb) (blocks b X i j) else 0) ≤ blocks b X i j ∧ ((if 0 < shift b X i j then min (planned b X i j 0 nb) (blocks b X i j) else 0) ≠ 0 → 0 < shift b X i j) -/ split_ifs with h <;> simp [h]

lemma pair_low (X i j) : pair 0 X i j = fastL s (blocks 0 X i j) (level 0 0) (Numerics.beta 0)
    (lumped_spring X i (blocks 0 X i j)) (shift 0 X i j)
    (Y 0 X i j) (planned 0 X i j 0) (planned 0 X i j 1) (planned 0 X i j 2)
    (planned 0 X i j 1 nb) (bottom 0 X i j) := by
  rfl

lemma pair_high (X i j) : pair 1 X i j = fastU s (blocks 1 X i j) (level 1 1) (Numerics.beta 1)
    (lumped_weight (blocks 1 X i j)) (shift 1 X i j)
    (Y 1 X i j) (Y 1 X i j n) (planned 1 X i j 0) (planned 1 X i j 1) (planned 1 X i j 2)
    (planned 1 X i j 1 nb) (bottom 1 X i j) := by
  have e : ∀ (w : ℝ) f cut B k, w * half s f cut B k = if B < cut then w * (pre (block s f) B + block s f B * 0.5)
      else w * (pre (block s f) B + near f (s * B) k) := by
    intros; unfold half; /-> w✝ : ℝ;  f✝ : ℕ → ℝ  ⊢ w✝ * (pre (block s f✝) B✝ + if B✝ < cut✝ then block s f✝ B✝ * 0.5 else near f✝ (s * B✝) k✝) = if B✝ < cut✝ then w✝ * (pre (block s f✝) B✝ + block s f✝ B✝ * 0.5) else w✝ * (pre (block s f✝) B✝ + near f✝ (s * B✝) k✝) -/ split_ifs <;> rfl
  simp only [fastU, e]
  rfl

def dotOf (b g : ℕ) (x y : ℕ → ℝ) : ℝ := ∑ m ∈ range (members b g), x (first b g + m) * y (first b g + m)
def piecesOf (b : ℕ) (x y : ℕ → ℝ) (p : ℕ) : ℝ := if p < size 4 then dotOf b (2 * p) x y - dotOf b (2 * p + 1) x y else 0
def layersOf (b : ℕ) (P : ℕ → ℝ) (l : ℕ) : ℝ := ∑ q ∈ range (terms b l), mix b l q * P (source b l q)
def formOf (b : ℕ) (y : ℕ → ℝ) : ℝ :=
  ∑ l ∈ range (size (9 + b)), weight b l * (if b = 0 then y l else y l + y n) ^ 2 +
    kappa b 0 * ∑ l ∈ range (size (9 + b)), stiffness b l * y l ^ 2 +
    if b = 0 then kappa 0 1 * (∑ l ∈ range (size (9 + b)), weight b l * y l) ^ 2 else outer_weight * y n ^ 2
def Q (b : ℕ) (x y : ℕ → ℝ) : ℝ := formOf b (layersOf b (piecesOf b x y))
def crude (b : ℕ) (x : ℕ → ℝ) : ℝ := ∑ p ∈ range (size 4), 2 * (size 4 : ℝ) * form b 0 0 2 p *
  ∑ g ∈ range 2, (members b (2 * p + g) : ℝ) * ∑ m ∈ range (members b (2 * p + g)), x (first b (2 * p + g) + m)

lemma Y_eq (S : Sparse) {b X} (hb : b < 2) (hX : X < 2) (i j) :
    formOf b (Y b X i j) = Q b (z b X i) (z b X j) := by
  refine congrArg _ (funext fun l => sum_congr rfl fun q _ => congrArg _ ?_)
  --> l q : ℕ;  x✝ : q ∈ range (terms b l)
  --> ⊢ piece b X i j (source b l q) = piecesOf b (z b X i) (z b X j) (source b l q)
  unfold piece piecesOf; split_ifs
  --> h✝ : source b l q < size 4
  --> ⊢ dot b X i j (2 * source b l q) - dot b X i j (2 * source b l q + 1) = dotOf b (2 * source b l q) (z b X i) (z b X j) - dotOf b (2 * source b l q + 1) (z b X i) (z b X j)
  · simp (disch := omega) only [dot_eq S hb hX, dotOf]
  --> h✝ : ¬source b l q < size 4  ⊢ 0 = 0
  · rfl

lemma form_sos {b} (k0 : 0 ≤ kappa b 0) (k1 : 0 ≤ kappa 0 1) (h : ∀ l < size (9 + b), 0 ≤ level b b l) :
    SOS fun P => formOf b (layersOf b P) := by
  refine SOS.comp (q := formOf b) ?_ fun l => .sum fun q => .mul _ (.eval _)
  --> ⊢ SOS (formOf b)
  have e : SOS fun y => kappa b 0 * ∑ l ∈ range (size (9 + b)), stiffness b l * y l ^ 2 :=
    .mul k0 (.sum fun l hl => .mul (mul_nonneg (sq_nonneg _) (h l hl)) (.sq (.eval l)))
  unfold formOf; split_ifs
  --> h✝ : b = 0
  --> ⊢ SOS fun y => ∑ x ∈ range (size (9 + b)), weight b x * y x ^ 2 + kappa b 0 * ∑ l ∈ range (size (9 + b)), stiffness b l * y l ^ 2 + kappa 0 1 * (∑ l ∈ range (size (9 + b)), weight b l * y l) ^ 2
  · exact ((SOS.sum fun l _ => .mul (sq_nonneg _) (.sq (.eval l))).add e).add
      (.mul k1 (.sq (.sum fun l => .mul _ (.eval l))))
  --> h✝ : ¬b = 0
  --> ⊢ SOS fun y => ∑ x ∈ range (size (9 + b)), weight b x * (y x + y n) ^ 2 + kappa b 0 * ∑ l ∈ range (size (9 + b)), stiffness b l * y l ^ 2 + outer_weight * y n ^ 2
  · exact ((SOS.sum fun l _ => .mul (sq_nonneg _) (.sq (.add (.eval l) (.eval n)))).add e).add
      (.mul (sum_nonneg fun _ _ => sq_nonneg _) (.sq (.eval n)))

lemma crude_ge {b} (h : SOS fun P => formOf b (layersOf b P)) (x y) :
    Q b x y ≤ crude b fun v => x v ^ 2 * y v ^ 2 := by
  have k := h.cauchy (size 4) (piecesOf b x y) fun j p => if p = j then 1 else 0
  --> k : formOf b (layersOf b fun v => ∑ k ∈ range (size 4), piecesOf b x y k * if v = k then 1 else 0) ≤ ↑(size 4) * ∑ k ∈ range (size 4), piecesOf b x y k ^ 2 * formOf b (layersOf b fun p => if p = k then 1 else 0)
  have e : ∀ j, form b 0 0 2 j = formOf b (layersOf b fun p => if p = j then 1 else 0) := fun j => by
    --> j : ℕ  ⊢ form b 0 0 2 j = formOf b (layersOf b fun p => if p = j then 1 else 0)
    simp only [form, formOf, layersOf, if_true]
  have u : (fun v => ∑ k ∈ range (size 4), piecesOf b x y k * if v = k then 1 else 0) = piecesOf b x y := by
    ext p
    --> p : ℕ  ⊢ (∑ k ∈ range (size 4), piecesOf b x y k * if p = k then 1 else 0) = piecesOf b x y p
    simp only [mul_ite, mul_one, mul_zero, sum_ite_eq, mem_range]
    --> ⊢ (if p < size 4 then piecesOf b x y p else 0) = piecesOf b x y p
    split_ifs with h
    --> h : p < size 4  ⊢ piecesOf b x y p = piecesOf b x y p
    exacts [rfl, (if_neg h).symm]
  rw [u] at k
  --> k : formOf b (layersOf b (piecesOf b x y)) ≤ …
  refine le_trans k ?_
  --> ⊢ ↑(size 4) * ∑ k ∈ range (size 4), piecesOf b x y k ^ 2 * formOf b (layersOf b fun p => if p = k then 1 else 0) ≤ crude b fun v => x v ^ 2 * y v ^ 2
  unfold crude
  --> ⊢ … ≤ ∑ p ∈ range (size 4), 2 * ↑(size 4) * form b 0 0 2 p * ∑ g ∈ range 2, ↑(members b (2 * p + g)) * ∑ m ∈ range (members b (2 * p + g)), (fun v => x v ^ 2 * y v ^ 2) (first b (2 * p + g) + m)
  rw [mul_sum]; refine sum_le_sum fun p hp => ?_
  --> p : ℕ;  hp : p ∈ range (size 4)
  --> ⊢ ↑(size 4) * (piecesOf b x y p ^ 2 * formOf b (layersOf b fun p_1 => if p_1 = p then 1 else 0)) ≤ …
  have d : ∀ g, dotOf b g x y ^ 2 ≤ members b g * ∑ m ∈ range (members b g),
      x (first b g + m) ^ 2 * y (first b g + m) ^ 2 := fun g =>
    by simpa [mul_pow, dotOf] using sq_sum_le_card_mul_sum_sq (s := range (members b g))
        (f := fun m => x (first b g + m) * y (first b g + m))
  have f0 : 0 ≤ form b 0 0 2 p := by rw [e]; /-> ⊢ 0 ≤ formOf b (layersOf b fun p_1 => if p_1 = p then 1 else 0) -/ exact h.nonneg fun q => if q = p then 1 else 0
  simp only [← e, piecesOf, mem_range.1 hp, if_true]
  --> ⊢ ↑(size 4) * ((dotOf b (2 * p) x y - dotOf b (2 * p + 1) x y) ^ 2 * form b 0 0 2 p) ≤ 2 * ↑(size 4) * form b 0 0 2 p * ∑ x_1 ∈ range 2, ↑(members b (2 * p + x_1)) * ∑ x_2 ∈ range (members b (2 * p + x_1)), x (first b (2 * p + x_1) + x_2) ^ 2 * y (first b (2 * p + x_1) + x_2) ^ 2
  calc _ = 2 * (size 4 : ℝ) * form b 0 0 2 p * ((dotOf b (2 * p) x y - dotOf b (2 * p + 1) x y) ^ 2 / 2) := by ring
    _ ≤ _ := mul_le_mul_of_nonneg_left (by
      --> ⊢ (dotOf b (2 * p) x y - dotOf b (2 * p + 1) x y) ^ 2 / 2 ≤ ∑ x_1 ∈ range 2, ↑(members b (2 * p + x_1)) * ∑ x_2 ∈ range (members b (2 * p + x_1)), x (first b (2 * p + x_1) + x_2) ^ 2 * y (first b (2 * p + x_1) + x_2) ^ 2
      rw [sum_range_succ, sum_range_one, add_zero]
      --> ⊢ … ≤ ↑(members b (2 * p)) * ∑ x_1 ∈ range (members b (2 * p)), x (first b (2 * p) + x_1) ^ 2 * y (first b (2 * p) + x_1) ^ 2 + ↑(members b (2 * p + 1)) * ∑ x_1 ∈ range (members b (2 * p + 1)), x (first b (2 * p + 1) + x_1) ^ 2 * y (first b (2 * p + 1) + x_1) ^ 2
      linarith [d (2 * p), d (2 * p + 1), sq_nonneg (dotOf b (2 * p) x y + dotOf b (2 * p + 1) x y)])
      (mul_nonneg (by positivity) f0)

def coef (b k v : ℕ) : ℝ := coefficient b v (k / width) (k % width)

lemma coef_sum (hw : width * stretches = n) (b v) (t : ℕ → ℕ → ℝ) :
    ∑ k ∈ range n, t (k / width) (k % width) * coef b k v =
      ∑ R ∈ range stretches, ∑ q ∈ range (kept b R v), coefficient b v R q * t R q := by
  rw [← hw, ← sum_block]; refine sum_congr rfl fun R _ => ?_
  --> R : ℕ;  x✝ : R ∈ range stretches  ⊢ block width (fun k => …) R = …
  rw [sum_short (M := kept b R v) (n := width) (min_le_right _ _) fun q _ h => by simp [coefficient, h.not_gt]]
  --> ⊢ … = ∑ l ∈ range width, coefficient b v R l * t R l
  refine sum_congr rfl fun q hq => ?_
  --> q : ℕ;  hq : q ∈ range width
  --> ⊢ (fun k => t (k / width) (k % width) * coef b k v) (width * R + q) = coefficient b v R q * t R q
  rw [mem_range] at hq
  --> hq : q < width
  simp only [coef]
  --> ⊢ t ((width * R + q) / width) ((width * R + q) % width) * coefficient b v ((width * R + q) / width) ((width * R + q) % width) = coefficient b v R q * t R q
  rw [Nat.mul_add_div (by omega), Nat.div_eq_of_lt hq, Nat.mul_add_mod, Nat.mod_eq_of_lt hq, mul_comm, add_zero]

def Dominated (b X e : ℕ) : Prop := (∀ k < n, ∀ i < rest b X, i < extent b X k ∨ plain b X k i = 0) ∧ psd n fun k l =>
  ∑ t ∈ range (Numerics.rank b X e), stand_in b X e t k * stand_in b X e t l +
    (if k = l then Numerics.diagonal b X e k else 0) - tail_matrix b X e k l

lemma modes_eq (b X) : modes b X = cutoff b + rest b X ∧ modes b X ≤ n + 1 := by
  unfold rest modes cutoff; /-> ⊢ (if X < b then n + 1 else n) = min (size (11 + b)) n + ((if X < b then n + 1 else n) - min (size (11 + b)) n) ∧ (if X < b then n + 1 else n) ≤ n + 1 -/ split_ifs <;> omega

lemma Dominated.dom (hw : width * stretches = n) {b X e} (h : Dominated b X e) :
    Dom (rest b X) (Numerics.rank b X e) n (fun i => importance b X e (cutoff b + i)) (Numerics.diagonal b X e)
      (fun i => z b X (cutoff b + i)) (spare b X e) (coef b) := by
  have m : ∀ i ∈ range (rest b X), min (cutoff b + i) n = cutoff b + i := fun i hi => by
    --> i : ℕ;  hi : i ∈ range (rest b X)  ⊢ min (cutoff b + i) n = cutoff b + i
    have := mem_range.1 hi; have := modes_eq b X; /-> this✝ : i < rest b X;  this : modes b X = cutoff b + rest b X ∧ modes b X ≤ n + 1 -/ omega
  have full : ∀ k < n, ∀ l < n, ∑ i ∈ range (min (rest b X) (min (extent b X k) (extent b X l))),
      weighted b X e k i * plain b X l i = ∑ i ∈ range (rest b X), weighted b X e k i * plain b X l i :=
    fun k hk l hl => sum_short (min_le_left _ _) fun i hi le => by
      --> k : ℕ;  hk : k < n;  l : ℕ;  hl : l < n;  i : ℕ;  hi : i < rest b X
      --> le : min (rest b X) (min (extent b X k) (extent b X l)) ≤ i  ⊢ weighted b X e k i * plain b X l i = 0
      rcases h.1 k hk i hi with p | p <;> rcases h.1 l hl i hi with q | q <;> first | omega | simp [weighted, p, q]
  have t : ∀ k < n, ∀ l < n, tail_matrix b X e k l = ∑ i ∈ range (rest b X), importance b X e (cutoff b + i) *
      entries b X (cutoff b + i) k * entries b X (cutoff b + i) l := fun k hk l hl => by
    --> k : ℕ;  hk : k < n;  l : ℕ;  hl : l < n
    --> ⊢ tail_matrix b X e k l = ∑ i ∈ range (rest b X), importance b X e (cutoff b + i) * entries b X (cutoff b + i) k * entries b X (cutoff b + i) l
    rw [tail_matrix, tail_triangle, tail_triangle, full k hk l hl, full l hl k hk]
    --> ⊢ (if k < l then if l < k then 0 else ∑ i ∈ range (rest b X), weighted b X e l i * plain b X k i else if k < l then 0 else ∑ i ∈ range (rest b X), weighted b X e k i * plain b X l i) = …
    split_ifs <;> first | omega | exact sum_congr rfl fun i hi => by simp only [weighted, plain, m i hi] <;> ring
  have Z : ∀ i, (fun v => ∑ k ∈ range n, entries b X i k * coef b k v) = z b X i := fun i => by
    --> i : ℕ  ⊢ (fun v => ∑ k ∈ range n, entries b X i k * coef b k v) = z b X i
    ext v
    --> v : ℕ  ⊢ ∑ k ∈ range n, entries b X i k * coef b k v = z b X i v
    refine (coef_sum hw b v fun R q => if X = 0 then turned b i R q
      else if i < n ∧ R = i / width then basis b i q else 0).trans ?_
    --> ⊢ (∑ R ∈ range stretches, ∑ q ∈ range (kept b R v), coefficient b v R q * if X = 0 then turned b i R q else if i < n ∧ R = i / width then basis b i q else 0) = z b X i v
    by_cases x : X = 0
    --> x : X = 0
    · simp only [z, x, if_true, trimmed, trim, add_sub_cancel_right]
    --> x : ¬X = 0
    by_cases hi : i < n
    --> hi : i < n
    · simp [z, x, hi, Nat.div_lt_of_lt_mul (hw ▸ hi)]
    --> hi : ¬i < n
    · simp [z, x, hi]
  have V : ∀ i ∈ range (Numerics.rank b X e),
      (fun v => ∑ k ∈ range n, stand_in b X e i k * coef b k v) = spare b X e i := fun i hi => by
    --> i : ℕ;  hi : i ∈ range (rank b X e)
    --> ⊢ (fun v => ∑ k ∈ range n, stand_in b X e i k * coef b k v) = spare b X e i
    ext v
    --> v : ℕ  ⊢ ∑ k ∈ range n, stand_in b X e i k * coef b k v = spare b X e i v
    rw [spare, if_pos (mem_range.1 hi), ← coef_sum hw]; /-> ⊢ … = ∑ k ∈ range n, stand_in b X e i (width * (k / width) + k % width) * coef b k v -/ simp only [Nat.div_add_mod]
  intro q hq
  --> q : (ℕ → ℝ) → ℝ;  hq : SOS q
  --> ⊢ ∑ i ∈ range (rest b X), … i * q ((fun i => z b X (cutoff b + i)) i) ≤ ∑ i ∈ range (rank b X e), q (spare b X e i) + ∑ k ∈ range n, diagonal b X e k * q (coef b k)
  simpa +contextual only [Z, V] using dom_of_psd (m := rest b X) (T := Numerics.rank b X e)
    (f := fun i => importance b X e (cutoff b + i)) (d := Numerics.diagonal b X e)
    (t := fun i => entries b X (cutoff b + i)) (V := stand_in b X e) (coef b)
    (fun x => (h.2 x).trans_eq (qf_congr x fun k hk l hl => by rw [t k hk l hl])) q hq

lemma floor_le {b X j} (h : 0 ≤ level b X j) (i) : Numerics.floor b X i ≤ shift b X i j := by
  have : 0 ≤ c * level b X j := mul_nonneg (by unfold c; positivity) h
  simp only [Numerics.floor, shift]; /-> ⊢ c * level b X i - energy b ≤ c * (level b X i + level b X j) - energy b -/ linarith

lemma total_ge (S : Sparse) (hw : width * stretches = n) {b X} (hb : b < 2) (hX : X < 2) (D : ∀ e < 2, Dominated b X e)
    (sos : SOS fun P => formOf b (layersOf b P)) (k0 : 0 ≤ kappa b 0) (F : ℕ → ℕ → ℝ) (hs : ∀ i j, F i j = F j i)
    (pos : ∀ j < modes b X, 0 ≤ level b X j) (h : ∀ i < modes b X, ∀ j < modes b X, F i j ≤ pair b X i j)
    {P : ℕ → Prop} (big : ∀ i < modes b X, i < cutoff b ∨ 0 < Numerics.floor b X i ∧
      c * level b X i ≤ 2 * Numerics.floor b X i ∧ 0 ≤ importance b X 0 i ∧ 2 / Numerics.floor b X i ≤ kappa b 0 ∧ P i)
    (h' : ∀ i j g, 0 < Numerics.floor b X i → Numerics.floor b X i ≤ shift b X i j →
      2 / Numerics.floor b X i ≤ kappa b 0 → P i → shift b X i j ≤ Numerics.floor b X i * g →
      F i j ≤ importance b X 0 i * ((if b = 0 then 1 else g) * formOf b (Y b X i j))) :
    ∑ i ∈ range (modes b X), ∑ j ∈ range (modes b X), F i j ≤ total b X := by
  have N := (modes_eq b X).1
  --> N : modes b X = cutoff b + rest b X
  have c0 : 0 ≤ c := by unfold c; /-> ⊢ 0 ≤ 1 / length ^ 2 -/ positivity
  have sQ : ∀ x y, Q b x y = Q b y x := fun x y => by unfold Q piecesOf dotOf; /-> x y : ℕ → ℝ  ⊢ (long) -/ simp only [mul_comm (x _)]
  have sh : ∀ i j, shift b X i j = Numerics.floor b X i + c * level b X j := fun i j => by
    --> i j : ℕ  ⊢ shift b X i j = floor b X i + c * level b X j
    simp only [Numerics.floor, shift]; /-> ⊢ c * (level b X i + level b X j) - energy b = c * level b X i - energy b + c * level b X j -/ ring
  replace big := fun i (hi : i < rest b X) => (big (cutoff b + i) (by omega)).resolve_left (by omega)
  --> big : ∀ i < rest b X, 0 < floor b X (cutoff b + i) ∧ c * level b X (cutoff b + i) ≤ 2 * floor b X (cutoff b + i) ∧ 0 ≤ importance b X 0 (cutoff b + i) ∧ 2 / floor b X (cutoff b + i) ≤ kappa b 0 ∧ P (cutoff b + i)
  simp only [Y_eq S hb hX] at h'
  --> h' : ∀ (i j : ℕ) (g : ℝ), 0 < floor b X i → floor b X i ≤ shift b X i j → 2 / floor b X i ≤ kappa b 0 → P i → shift b X i j ≤ floor b X i * g → F i j ≤ importance b X 0 i * ((if b = 0 then 1 else g) * Q b (z b X i) (z b X j))
  rw [N]
  --> ⊢ ∑ i ∈ range (cutoff b + rest b X), ∑ j ∈ range (cutoff b + rest b X), F i j ≤ total b X
  refine (tail_le (Z := z b X) (g := extra b X) (Λ := crude b) ((D 0 two_pos).dom hw) ((D 1 one_lt_two).dom hw) sQ
    (fun y => sos.comp fun p => ?_) (.sum fun p => .mul _ (.sum fun g => .mul _ (.sum fun m => .eval _)))
    (crude_ge sos) (fun j hj => ?_) (fun k => by unfold Numerics.diagonal; /-> k : ℕ  ⊢ 0 ≤ 2 ^ tiny b X 0 k / 2 ^ 4096 -/ positivity)
    (fun k => by unfold Numerics.diagonal; positivity) hs (fun i hi j hj => ?_) fun i hi j hj => ?_).trans
    (add_le_add ?_ (le_of_eq rfl))
  --> y : ℕ → ℝ;  p : ℕ  ⊢ IsLin fun x => piecesOf b x y p
  · unfold piecesOf; split_ifs
    --> h✝ : p < size 4  ⊢ IsLin fun x => dotOf b (2 * p) x y - dotOf b (2 * p + 1) x y
    exacts [.sub (.sum fun m => .mul' _ (.eval _)) (.sum fun m => .mul' _ (.eval _)), .zero]
  --> j : ℕ;  hj : j < cutoff b  ⊢ 0 ≤ extra b X j
  · have := pos j (by omega); unfold extra; /-> this : 0 ≤ level b X j  ⊢ 0 ≤ if b = 0 then 1 else 1 + kappa b 0 / 2 * (c * level b X j) -/ positivity
  --> i : ℕ;  hi : i < rest b X;  j : ℕ;  hj : j < cutoff b
  --> ⊢ F (cutoff b + i) j ≤ importance b X 0 (cutoff b + i) * (extra b X j * Q b (z b X (cutoff b + i)) (z b X j))
  · obtain ⟨f0, -, -, κ, p⟩ := big i hi
    --> f0 : 0 < floor b X (cutoff b + i);  κ : 2 / floor b X (cutoff b + i) ≤ kappa b 0
    --> p : P (cutoff b + i)
    refine h' _ j _ f0 (floor_le (pos j (by omega)) _) κ p ?_
    --> ⊢ shift b X (cutoff b + i) j ≤ floor b X (cutoff b + i) * (1 + kappa b 0 / 2 * (c * level b X j))
    rw [sh]; /-> ⊢ floor b X (cutoff b + i) + c * level b X j ≤ … -/ linarith [mul_le_mul_of_nonneg_right ((div_le_iff₀ f0).1 κ) (mul_nonneg c0 (pos j (by omega)))]
  --> i : ℕ;  hi : i < rest b X;  j : ℕ;  hj : j < rest b X
  --> ⊢ F (cutoff b + i) (cutoff b + j) ≤ (importance b X 0 (cutoff b + i) + importance b X 0 (cutoff b + j)) * (3 * Q b (z b X (cutoff b + i)) (z b X (cutoff b + j)))
  · have key : ∀ i < rest b X, ∀ j < rest b X, c * level b X (cutoff b + j) ≤ c * level b X (cutoff b + i) →
        F (cutoff b + i) (cutoff b + j) ≤ (importance b X 0 (cutoff b + i) + importance b X 0 (cutoff b + j)) *
          (3 * Q b (z b X (cutoff b + i)) (z b X (cutoff b + j))) := fun i hi j hj le => by
      --> hi✝ : i✝ < rest b X;  hj✝ : j✝ < rest b X
      --> le : c * level b X (cutoff b + j) ≤ c * level b X (cutoff b + i)
      obtain ⟨f0, two, i0, κ, p⟩ := big i hi
      --> f0 : 0 < floor b X (cutoff b + i);  two : c * level b X (cutoff b + i) ≤ 2 * floor b X (cutoff b + i)
      --> i0 : 0 ≤ importance b X 0 (cutoff b + i);  κ : 2 / floor b X (cutoff b + i) ≤ kappa b 0
      --> p : P (cutoff b + i)
      have j0 := (big j hj).2.2.1
      --> j0 : 0 ≤ importance b X 0 (cutoff b + j)
      have : 0 ≤ Q b (z b X (cutoff b + i)) (z b X (cutoff b + j)) := sos.nonneg _
      refine (h' _ _ 3 f0 (floor_le (pos _ (by omega)) _) κ p (by rw [sh]; linarith)).trans ?_
      --> ⊢ importance b X 0 (cutoff b + i) * ((if b = 0 then 1 else 3) * …) ≤ (importance b X 0 (cutoff b + i) + importance b X 0 (cutoff b + j)) * (3 * Q b (z b X (cutoff b + i)) (z b X (cutoff b + j)))
      gcongr
      --> ⊢ importance b X 0 (cutoff b + i) ≤ importance b X 0 (cutoff b + i) + importance b X 0 (cutoff b + j)
      · linarith
      --> ⊢ (if b = 0 then 1 else 3) ≤ 3
      · split_ifs <;> norm_num
    rcases le_total (c * level b X (cutoff b + j)) (c * level b X (cutoff b + i)) with le | le
    --> le : c * level b X (cutoff b + j) ≤ c * level b X (cutoff b + i)
    · exact key i hi j hj le
    --> le : c * level b X (cutoff b + i) ≤ c * level b X (cutoff b + j)
    · rw [hs, sQ]; /-> ⊢ F (cutoff b + j) (cutoff b + i) ≤ … * (3 * Q b (z b X (cutoff b + j)) (z b X (cutoff b + i))) -/ exact (key j hj i hi le).trans_eq (by ring)
  --> ⊢ ∑ i ∈ range (cutoff b), ∑ j ∈ range (cutoff b), F i j ≤ 2 * ∑ i ∈ range (cutoff b), strip i b X
  · rw [sum_half _ F hs]
    --> ⊢ 2 * ∑ i ∈ range (cutoff b), (∑ j ∈ range i, F i j + F i i / 2) ≤ 2 * ∑ i ∈ range (cutoff b), strip i b X
    gcongr with i hi
    --> i : ℕ;  hi : i ∈ range (cutoff b)  ⊢ ∑ j ∈ range i, F i j + F i i / 2 ≤ strip i b X
    rw [mem_range] at hi
    --> hi : i < cutoff b
    rw [strip, if_pos hi]
    --> ⊢ ∑ j ∈ range i, F i j + F i i / 2 ≤ ∑ j ∈ range i, pair b X i j + pair b X i i / 2
    gcongr with j hj
    --> j : ℕ;  hj : j ∈ range i  ⊢ F i j ≤ pair b X i j
    exacts [h i (by omega) j (by have := mem_range.1 hj; omega), h i (by omega) i (by omega)]

theorem bounds (F : Facts) (hα : statistics = alpha) (hL : aspect = length) : Claim low ∧ ¬Claim high := by
  simp only [Facts, and_assoc] at F
  obtain ⟨n0, η0, ρ0, L1, high0, sn0, E0, E1, cos0, d0, rates, ap, p0, p1, p2, p3, p4, p4', p5, p6, p6', p7,
    γ0, l0, b, levels, levels', hw, S, ne, dens, short, big, ext, dom, neg0, neg1, -⟩ := F
  --> n0 : 0 < n;  η0 : 0 < slack;  ρ0 : 0 < least;  L1 : 1 ≤ length;  high0 : 0 ≤ high;  sn0 : sn ≠ 0
  --> E0 : 0 < energy 0;  E1 : energy 0 ≤ 5.0625 * c;  cos0 : Real.cos 2.25 ≠ 0;  d0 : dd 0 n ≠ 0
  --> rates : ∀ b < 2, rate b 0 = 0 ∧ ∀ i < n + 1, ∀ j < n + 1, i = j ∨ zz b i ≠ zz b j
  --> ap : ∀ b < 2, ∀ i < n, ∀ m < n + b, given b 1 i ≠ given b 0 m
  --> p0 : psd n fun i j => (if i = j then 1 else 0) - matrix 0 i j
  --> p1 : psd (n + 1) fun i j => (if i = j then if i = n then spring else level 0 0 i - 5.0625 + eps else 0) - matrix 1 i j - 5.0625 * mean i * mean j
  --> p2 : psd n fun i j => (if i = j then 1 else 0) - matrix 2 i j
  --> p3 : psd n fun i j => (if i = j then level 0 0 i - 5.0625 else 0) + spring * beta 0 i * beta 0 j - matrix 3 i j
  --> p4 : psd (n + 1) fun i j => (if i = j then 1 else 0) - matrix 4 i j
  --> p4' : psd (n + 1) fun i j => matrix 4 i j - if i = j then least else 0
  --> p5 : psd (n + 1) fun i j => (if i = j then level 1 0 i else 0) - matrix 5 i j
  --> p6 : psd (n + 1) fun i j => (if i = j then 1 else 0) - matrix 6 i j
  --> p6' : psd (n + 1) fun i j => least * matrix 6 i j - if i = j then least * least else 0
  --> p7 : psd n fun i j => (if i = j then level 1 1 i else 0) - matrix 7 i j;  γ0 : 0 < spring
  --> l0 : level 0 0 0 = 0;  b : beta 1 n ≠ 0
  --> levels : ∀ i < n, energy 0 < 2 * c * level 0 1 i ∧ (i = 0 ∨ energy 0 < c * level 0 0 i) ∧ 0 < level 1 1 i
  --> levels' : ∀ i < n + 1, 0 ≤ level 1 0 i;  hw : width * stretches = n
  --> S : ∀ b < 2, ∀ i < cutoff b, ∀ g < 2 * size 4, ∀ m < members b g, m < alive b 1 i g ∨ z b 1 i (first b g + m) = 0
  --> ne : sn * beta 0 0 * ∑ q ∈ range (terms 0 0), mix 0 0 q * piece 0 0 0 0 (source 0 0 q) ≠ 0
  --> dens : ∀ X < 2, ∀ i < modes 1 X, ∀ j < modes 1 X, 0 < shift 1 X i j ∨ ∀ k < n, ∀ l < n, shift 1 X i j + level 1 1 k ≠ 0 ∧ shift 1 X i j + level 1 1 k + level 1 1 l ≠ 0
  --> short : ∀ b < 2, size (9 + b) ≤ n ∧ ∀ l < n, l < size (9 + b) ∨ terms b l = 0
  --> big : ∀ b < 2, 0 ≤ kappa b 0 ∧ 0 ≤ kappa 0 1 ∧ ∀ X < 2, ∀ i < modes b X, i < cutoff b ∨ 0 < floor b X i ∧ c * level b X i ≤ 2 * floor b X i ∧ 0 ≤ importance b X 0 i ∧ 2 / floor b X i ≤ kappa b 0 ∧ (b = 1 ∨ 2 / floor b X i ≤ kappa b 1 * responses b X i)
  --> ext : ∀ b < 2, ∀ X < 2, ∀ k < n, ∀ i < rest b X, i < extent b X k ∨ plain b X k i = 0
  --> dom : ∀ b < 2, ∀ X < 2, ∀ e < 2, psd n fun k l => (∑ t ∈ range (rank b X e), stand_in b X e t k * stand_in b X e t l + if k = l then diagonal b X e k else 0) - tail_matrix b X e k l
  --> neg0 : below < 0;  neg1 : above < 0
  change Sparse at S
  have L0 : 0 < aspect := by linarith
  have hc : c = 1 / aspect ^ 2 := by simp [c, hL]
  have c0 : 0 < c := by rw [hc]; /-> ⊢ 0 < 1 / aspect ^ 2 -/ positivity
  have c1 : c ≤ 1 := by rw [hc, div_le_one (by positivity)]; /-> ⊢ 1 ≤ aspect ^ 2 -/ nlinarith
  have hcs : cs = Real.cos (statistics * (Real.pi / 2)) := by simp [cs, hα]
  have hsn : sn = Real.sin (statistics * (Real.pi / 2)) := by simp [sn, hα]
  have η1 : 1 - slack ≠ 0 := by simp only [least] at ρ0; /-> ρ0 : 0 < 1 - 3 * slack -/ linarith
  have sym : ∀ b X i j, shift b X i j = shift b X j i := fun b X i j => by simp only [shift, add_comm]
  have T0 : ∀ b a, T b 0 a = if a = 0 then 1 - slack else 0 := by simp [T]
  have Y0 : ∀ b < 2, ∀ X i j, ∀ l < n, size (9 + b) ≤ l → Y b X i j l = 0 := fun b hb X i j l hl h => by
    --> b : ℕ;  hb : b < 2;  X i j l : ℕ;  hl : l < n;  h : size (9 + b) ≤ l  ⊢ Y b X i j l = 0
    simp [Y, ((short b hb).2 l hl).resolve_left h.not_gt]
  have top : ∀ b < 2, ∀ X i j, s * blocks b X i j ≤ n ∧ (s * blocks b X i j = n ∨ 0 < Numerics.floor b X i ∧
      s * blocks b X i j ≤ n ∧ ∀ l < n, s * blocks b X i j ≤ l → Y b X i j l = 0) := fun b hb X i j => by
    --> b : ℕ;  hb : b < 2;  X i j : ℕ
    --> ⊢ s * blocks b X i j ≤ n ∧ (s * blocks b X i j = n ∨ 0 < floor b X i ∧ s * blocks b X i j ≤ n ∧ ∀ l < n, s * blocks b X i j ≤ l → Y b X i j l = 0)
    simp only [blocks]; split_ifs with h
    --> h : 0 < floor b X i ∧ s * plan b X (i / size 6) (j / size 6) 2 nb ≤ n ∧ size (9 + b) ≤ s * plan b X (i / size 6) (j / size 6) 2 nb
    --> ⊢ s * plan b X (i / size 6) (j / size 6) 2 nb ≤ n ∧ (s * plan b X (i / size 6) (j / size 6) 2 nb = n ∨ 0 < floor b X i ∧ s * plan b X (i / size 6) (j / size 6) 2 nb ≤ n ∧ ∀ l < n, s * plan b X (i / size 6) (j / size 6) 2 nb ≤ l → Y b X i j l = 0)
    exacts [⟨h.2.1, .inr ⟨h.1, h.2.1, fun l p q => Y0 b hb X i j l p (h.2.2.trans q)⟩⟩, ⟨le_rfl, .inl rfl⟩]
  constructor
  --> ⊢ Claim low
  · obtain ⟨u, u', M⟩ := modes_exist 0 cos0 n0 (rates 0 two_pos)
    --> u u' : ℕ → ℝ → ℝ;  M : Modes (n + 1) u u' (zz 0) (dd 0) (G 0)
    rw [matrix_sandwich ap 0 n (T 0) (G 0) (by simp [entry, GT_eq two_pos (rates 0 two_pos).2])
      (fun a _ b _ => (M.symm (by omega) (by omega)).1)] at p0
    --> p0 : psd n fun i j => (if i = j then 1 else 0) - (fun i j => ∑ a ∈ range n, T 0 i a * ∑ b ∈ range n, G 0 a b * T 0 j b) i j
    rw [matrix_sandwich ap 1 (n + 1) H (K 0) (by simp [entry, KH_eq (rates 0 two_pos).2 d0]) (fun a ha b hb => by
      --> a : ℕ;  ha : a < n + 1;  b : ℕ;  hb : b < n + 1  ⊢ K 0 a b = K 0 b a
      simp only [K, if_true]; rw [(M.symm ha hb).2, (M.symm ha hb).1])] at p1
    --> p1 : psd (n + 1) fun i j => … - (fun i j => ∑ a ∈ range (n + 1), H i a * ∑ b ∈ range (n + 1), K 0 a b * H j b) i j - 5.0625 * mean i * mean j
    rw [matrix_eq ap 2 fun i j => by simp [entry, mul_comm]] at p2
    --> p2 : psd n fun i j => (if i = j then 1 else 0) - entry 2 i j
    rw [matrix_eq ap 3 fun i j => by simp [entry, EU, Ut, mul_right_comm]] at p3
    --> p3 : psd n fun i j => (if i = j then level 0 0 i - 5.0625 else 0) + spring * beta 0 i * beta 0 j - entry 3 i j
    have N := line_free (lam := level 0 0) (β := Numerics.beta 0) (γ := spring) (ε := eps) (H := H) (q := mean)
      M n0 (bes_comb (T := T 0) M (Nat.le_succ _) p0)
      (fun i h => (levels i h).2.1.elim (fun e => by rw [e, l0]) fun e => (pos_of_mul_pos_right (E0.trans e) c0.le).le)
      γ0.le (by unfold eps; positivity) η1 (T0 0)
      H_inner (fun a ha => by simp [H, Numerics.inner, ha, zz_shift ha]) (H_flux d0)
      (by norm_num [zz]) (by simp [mean]) p1
    --> N : Line False n (comb n (T 0) u) (level 0 0) (beta 0) spring eps
    have D := N.fixed (U := U 0) (mu := level 0 1)
      (fun i h => (pos_of_mul_pos_right (E0.trans (levels i h).1) (by positivity)).le)
      (by simp only [one_mul]; exact p2) p3
    --> D : Line True n (comb n (U 0) (comb n (T 0) u)) (level 0 1) (beta 0) 0 eps
    refine claim_of_cube L0 ?_
    --> ⊢ CubeLower (1 / aspect ^ 2) (Real.cos (statistics * (Real.pi / 2))) (Real.sin (statistics * (Real.pi / 2))) low
    rw [← hc, ← hcs, ← hsn]
    --> ⊢ CubeLower c cs sn low
    refine cube_lower (yD := Y 0 1) (yN := Y 0 0) D N γ0 c0 c1 E0 E1 (by simp [energy]) (fun i h => (levels i h).1) l0
      (fun i h => (levels i h).2.1) (Y_same S hw two_pos _ _) ne (le_trans ?_ neg0.le)
    --> ⊢ sn ^ 2 * ∑ i ∈ range n, ∑ j ∈ range n, HL n (level 0 0) (beta 0) spring (c * (level 0 0 i + level 0 0 j) - energy 0) (Y 0 0 i j) + cs ^ 2 * ∑ i ∈ range n, ∑ j ∈ range n, HL n (level 0 0) (beta 0) spring (c * (level 0 1 i + level 0 1 j) - energy 0) (Y 0 1 i j) ≤ below
    have pos : ∀ X < 2, ∀ j < modes 0 X, 0 ≤ level 0 X j := fun X hX => by interval_cases X; /-> X : ℕ;  hX : 0 < 2  ⊢ ∀ j < modes 0 0, 0 ≤ level 0 0 j -/ exacts [N.lam0, D.lam0]
    obtain ⟨k0, k1, big⟩ := big 0 two_pos
    --> k0 : 0 ≤ kappa 0 0;  k1 : 0 ≤ kappa 0 1
    --> big : ∀ X < 2, ∀ i < modes 0 X, i < cutoff 0 ∨ 0 < floor 0 X i ∧ c * level 0 X i ≤ 2 * floor 0 X i ∧ 0 ≤ importance 0 X 0 i ∧ 2 / floor 0 X i ≤ kappa 0 0 ∧ (0 = 1 ∨ 2 / floor 0 X i ≤ kappa 0 1 * responses 0 X i)
    have hM := (short 0 two_pos).1
    --> hM : size (9 + 0) ≤ n
    have t := fun X (hX : X < 2) => total_ge S hw two_pos hX (fun e h => ⟨ext 0 two_pos X hX, dom 0 two_pos X hX e h⟩)
      (form_sos k0 k1 fun l h => N.lam0 l (h.trans_le hM)) k0
      (fun i j => HL n (level 0 0) (Numerics.beta 0) spring (shift 0 X i j) (Y 0 X i j))
      (fun i j => by rw [sym, Y_symm S two_pos hX]) (pos X hX)
      (fun i _ j hj => (lumpL N.lam0 (floor_le (pos X hX j hj) i) (top 0 two_pos X i j).2 _ _).trans (by
        --> X : ℕ;  hX : X < 2;  i : ℕ;  x✝ : i < modes 0 X;  j : ℕ;  hj : j < modes 0 X
        --> ⊢ HL (s * blocks 0 X i j) (level 0 0) (beta 0) (1 / (1 / spring + ∑ k ∈ range (n - s * blocks 0 X i j), beta 0 (s * blocks 0 X i j + k) ^ 2 / (floor 0 X i + level 0 0 (s * blocks 0 X i j + k)))) (shift 0 X i j) (Y 0 X i j) ≤ pair 0 X i j
        rw [pair_low]; exact fastL_ge (fun l h => N.lam0 l (h.trans_le (top 0 two_pos X i j).1)) (bottom_ok ..) ..)) (big X hX)
      fun i j g h0 h κ p _ => by
        --> X : ℕ;  hX : X < 2;  i j : ℕ;  g : ℝ;  h0 : 0 < floor 0 X i;  h : floor 0 X i ≤ shift 0 X i j
        --> κ : 2 / floor 0 X i ≤ kappa 0 0;  p : 0 = 1 ∨ 2 / floor 0 X i ≤ kappa 0 1 * responses 0 X i
        --> x✝ : shift 0 X i j ≤ floor 0 X i * g
        --> ⊢ HL n (level 0 0) (beta 0) spring (shift 0 X i j) (Y 0 X i j) ≤ importance 0 X 0 i * ((if 0 = 0 then 1 else g) * formOf 0 (Y 0 X i j))
        rw [if_pos rfl, one_mul]
        --> ⊢ HL n (level 0 0) (beta 0) spring (shift 0 X i j) (Y 0 X i j) ≤ importance 0 X 0 i * formOf 0 (Y 0 X i j)
        exact tailL N.lam0 h0 h hM (Y0 0 two_pos X i j) γ0 (R := responses 0 X i) rfl κ (p.resolve_left (by decide))
    --> t : ∀ X < 2, ∑ i ∈ range (modes 0 X), ∑ j ∈ range (modes 0 X), HL n (level 0 0) (beta 0) spring (shift 0 X i j) (Y 0 X i j) ≤ total 0 X
    exact add_le_add (mul_le_mul_of_nonneg_left (t 0 two_pos) (sq_nonneg _))
      (mul_le_mul_of_nonneg_left (t 1 one_lt_two) (sq_nonneg _))
  --> ⊢ ¬Claim high
  · obtain ⟨u, u', M⟩ := modes_exist 1 cos0 n0 (rates 1 one_lt_two)
    --> u u' : ℕ → ℝ → ℝ;  M : Modes (n + 1) u u' (zz 1) (dd 1) (G 1)
    rw [matrix_sandwich ap 4 (n + 1) (T 1) (G 1) (by simp [entry, GT_eq one_lt_two (rates 1 one_lt_two).2])
      (fun a ha b hb => (M.symm ha hb).1)] at p4 p4'
    --> p4 : psd (n + 1) fun i j => (if i = j then 1 else 0) - (fun i j => ∑ a ∈ range (n + 1), T 1 i a * ∑ b ∈ range (n + 1), G 1 a b * T 1 j b) i j
    --> p4' : psd (n + 1) fun i j => (fun i j => ∑ a ∈ range (n + 1), T 1 i a * ∑ b ∈ range (n + 1), G 1 a b * T 1 j b) i j - if i = j then least else 0
    rw [matrix_sandwich ap 5 (n + 1) (T 1) (K 1) (by simp [entry, KT_eq (rates 1 one_lt_two).2])
      (fun a ha b hb => (M.symm ha hb).2)] at p5
    --> p5 : psd (n + 1) fun i j => (if i = j then level 1 0 i else 0) - (fun i j => ∑ a ∈ range (n + 1), T 1 i a * ∑ b ∈ range (n + 1), K 1 a b * T 1 j b) i j
    rw [matrix_eq ap 6 fun i j => by simp [entry, mul_comm]] at p6 p6'
    --> p6 : psd (n + 1) fun i j => (if i = j then 1 else 0) - entry 6 i j
    --> p6' : psd (n + 1) fun i j => least * entry 6 i j - if i = j then least * least else 0
    rw [matrix_eq ap 7 fun i j => by simp [entry, EU, mul_right_comm]] at p7
    --> p7 : psd n fun i j => (if i = j then level 1 1 i else 0) - entry 7 i j
    have le : ∀ {m A B}, (psd m fun i j => A i j - B i j) → ∀ x, 1 * qf m B x ≤ 1 * qf m A x :=
      fun h x => by have := h x; rw [← qf, qf_sub] at this; /-> m✝ : ℕ;  A✝ B✝ : ℕ → ℕ → ℝ;  h : psd m✝ fun i j => A✝ i j - B✝ i j;  x : ℕ → ℝ;  this : 0 ≤ qf m✝ A✝ x - qf m✝ B✝ x  ⊢ 1 * qf m✝ B✝ x ≤ 1 * qf m✝ A✝ x -/ linarith
    have ge : ∀ {m A B}, (psd m fun i j => A i j - B i j) → ∀ x, -1 * qf m A x ≤ -1 * qf m B x :=
      fun h x => by linarith [le h x]
    have up : Bnd 1 _ (comb _ (T 1) u) fun _ => 1 := bnd_first M.cont (by simp) (M.mass le_rfl) (le p4)
    --> up : Bnd 1 (n + 1) (comb (n + 1) (T 1) u) fun x => 1
    have lo : Bnd (-1) _ (comb _ (T 1) u) fun _ => least := bnd_first M.cont (fun _ _ => ρ0.le) (M.mass le_rfl) (ge p4')
    --> lo : Bnd (-1) (n + 1) (comb (n + 1) (T 1) u) fun x => least
    have st : Bnd 1 _ (comb _ (T 1) u') (level 1 0) := bnd_first M.cont' levels' M.stiff (le p5)
    --> st : Bnd 1 (n + 1) (comb (n + 1) (T 1) u') (level 1 0)
    have fam := M.fam.comb (n + 1) (T 1)
    --> fam : Fam (comb (n + 1) (T 1) u) (comb (n + 1) (T 1) u')
    have A : Across n (comb (n + 1) (U 1) (comb (n + 1) (T 1) u)) (comb (n + 1) (U 1) (comb (n + 1) (T 1) u'))
        (level 1 1) (Numerics.beta 1) (least * least) := by
      refine ⟨fam.comb _ _, up.next (by simp) (le (by simp only [one_mul]; /-> ⊢ psd (n + 1) fun i j => (if i = j then 1 else 0) - ∑ x ∈ range (n + 1), U 1 i x * U 1 j x -/ exact p6)),
        lo.next (fun _ _ => mul_self_nonneg _) (ge (by simp only [mul_assoc, ← mul_sum]; /-> ⊢ psd (n + 1) fun i j => least * ∑ i_1 ∈ range (n + 1), U 1 i i_1 * U 1 j i_1 - if i = j then least * least else 0 -/ exact p6')),
        st.next (fun i h => (levels i h).2.2.le) (le p7), fun k hk => ?_, fun x => ?_⟩
      --> k : ℕ;  hk : k < n  ⊢ comb (n + 1) (U 1) (comb (n + 1) (T 1) u) k 0 = 0
      · have e : ∀ m, comb (n + 1) (T 1) u m 0 = edge 1 m := fun m => by simp [comb, edge, fun a => (M.mode a).v0]
        have e0 : edge 1 0 = 1 - slack := by simp [edge, T0]
        rw [comb, sum_range_succ']; /-> ⊢ ∑ k_1 ∈ range n, U 1 k (k_1 + 1) * comb (n + 1) (T 1) u (k_1 + 1) 0 + U 1 k 0 * comb (n + 1) (T 1) u 0 0 = 0 -/ simp [e, e0, U, hk, fixed, η1]
      --> x : ℝ  ⊢ ∑ k ∈ range (n + 1), beta 1 k * comb (n + 1) (U 1) (comb (n + 1) (T 1) u') k x = 0
      · have e : ∀ m, ∑ k ∈ range (n + 1), Numerics.beta 1 k * U 1 k m = if m = 0 then 1 else 0 := fun m => by
          --> m : ℕ  ⊢ ∑ k ∈ range (n + 1), beta 1 k * U 1 k m = if m = 0 then 1 else 0
          rw [sum_range_succ, sum_congr rfl fun a ha => by rw [U, if_neg one_ne_zero, if_pos (mem_range.1 ha)]]
          --> ⊢ ∑ a ∈ range n, beta 1 a * fixed a m + beta 1 n * U 1 n m = if m = 0 then 1 else 0
          simp [U, mul_div_cancel₀ _ b]
        simp only [comb.eq_1 _ (U 1), sum_assoc, e]
        --> ⊢ ∑ x_1 ∈ range (n + 1), (if x_1 = 0 then 1 else 0) * comb (n + 1) (T 1) u' x_1 x = 0
        have : u' 0 x = 0 := ((M.mode 0).d1 x).unique (by rw [funext M.one]; /-> ⊢ HasDerivAt (fun x => 1) 0 x -/ exact hasDerivAt_const _ _)
        simp [comb, T0, this]
    refine not_claim_of_cube L0 (hsn ▸ sn0) ?_
    --> ⊢ CubeUpper (1 / aspect ^ 2) (Real.cos (statistics * (Real.pi / 2))) (Real.sin (statistics * (Real.pi / 2))) high
    rw [← hc, ← hcs, ← hsn]
    --> ⊢ CubeUpper c cs sn high
    refine cube_upper (yD := fun i j l => if l = n then Y 1 1 i j n else Y 1 1 i j l + Y 1 1 i j n)
      (yN := fun i j l => if l = n then Y 1 0 i j n else Y 1 0 i j l + Y 1 0 i j n) A fam up
      ⟨lo.cont, fun _ _ => mul_self_nonneg _, fun x => (lo.le x).trans ?_⟩ st c0.le high0
      (fun i j => by rw [Y_symm S one_lt_two one_lt_two]) (fun i j => by rw [Y_symm S one_lt_two two_pos])
      (fun l x y => ?_) (lt_of_le_of_lt ?_ neg1)
    --> x : ℕ → ℝ
    --> ⊢ -1 * ∑ i ∈ range (n + 1), least * x i ^ 2 ≤ -1 * ∑ i ∈ range (n + 1), least * least * x i ^ 2
    · have : least ≤ 1 := by simp only [least]; /-> ⊢ 1 - 3 * slack ≤ 1 -/ linarith
      simp only [neg_mul, one_mul, neg_le_neg_iff]
      --> ⊢ ∑ i ∈ range (n + 1), least * least * x i ^ 2 ≤ ∑ i ∈ range (n + 1), least * x i ^ 2
      gcongr; /-> i : ℕ;  a✝ : i ∈ range (n + 1)  ⊢ least * least ≤ least -/ exact mul_le_of_le_one_left ρ0.le this
    --> l : ℕ;  x y : ℝ
    --> ⊢ ∑ i ∈ range n, ∑ j ∈ range n, (if l = n then Y 1 1 i j n else Y 1 1 i j l + Y 1 1 i j n) * (comb (n + 1) (U 1) (comb (n + 1) (T 1) u) i x * comb (n + 1) (U 1) (comb (n + 1) (T 1) u) j y) = ∑ i ∈ range (n + 1), ∑ j ∈ range (n + 1), (if l = n then Y 1 0 i j n else Y 1 0 i j l + Y 1 0 i j n) * (comb (n + 1) (T 1) u i x * comb (n + 1) (T 1) u j y)
    · have k := fun l => Y_same S hw one_lt_two (n + 1) (comb (n + 1) (T 1) u) l x y
      --> k : ∀ (l : ℕ), ten n n (comb (n + 1) (U 1) (comb (n + 1) (T 1) u)) (comb (n + 1) (U 1) (comb (n + 1) (T 1) u)) (fun i j => Y 1 1 i j l) x y = ten (n + 1) (n + 1) (comb (n + 1) (T 1) u) (comb (n + 1) (T 1) u) (fun i j => Y 1 0 i j l) x y
      simp only [ten] at k
      --> k : ∀ (l : ℕ), ∑ x_1 ∈ range n, ∑ x_2 ∈ range n, Y 1 1 x_1 x_2 l * (comb (n + 1) (U 1) (comb (n + 1) (T 1) u) x_1 x * comb (n + 1) (U 1) (comb (n + 1) (T 1) u) x_2 y) = ∑ x_1 ∈ range (n + 1), ∑ x_2 ∈ range (n + 1), Y 1 0 x_1 x_2 l * (comb (n + 1) (T 1) u x_1 x * comb (n + 1) (T 1) u x_2 y)
      split_ifs <;> simp only [add_mul, sum_add_distrib, k]
    --> ⊢ ((cs ^ 2 * ∑ i ∈ range (n + 1), ∑ j ∈ range (n + 1), HU n (level 1 1) (beta 1) (c * (level 1 0 i + level 1 0 j) - high * (least * least) ^ 4) fun l => if l = n then Y 1 0 i j n else Y 1 0 i j l + Y 1 0 i j n) + sn ^ 2 * ∑ i ∈ range n, ∑ j ∈ range n, HU n (level 1 1) (beta 1) (c * (level 1 1 i + level 1 1 j) - high * (least * least) ^ 4) fun l => if l = n then Y 1 1 i j n else Y 1 1 i j l + Y 1 1 i j n) ≤ above
    have pos : ∀ X < 2, ∀ j < modes 1 X, 0 ≤ level 1 X j := fun X hX => by interval_cases X; /-> X : ℕ;  hX : 0 < 2  ⊢ ∀ j < modes 1 0, 0 ≤ level 1 0 j -/ exacts [levels', A.stiff.pos]
    obtain ⟨k0, k1, big⟩ := big 1 one_lt_two
    --> k0 : 0 ≤ kappa 1 0;  k1 : 0 ≤ kappa 0 1
    --> big : ∀ X < 2, ∀ i < modes 1 X, i < cutoff 1 ∨ 0 < floor 1 X i ∧ c * level 1 X i ≤ 2 * floor 1 X i ∧ 0 ≤ importance 1 X 0 i ∧ 2 / floor 1 X i ≤ kappa 1 0 ∧ (1 = 1 ∨ 2 / floor 1 X i ≤ kappa 1 1 * responses 1 X i)
    have hM := (short 1 one_lt_two).1
    --> hM : size (9 + 1) ≤ n
    have mu0 := fun i h => (levels i h).2.2
    --> mu0 : ∀ i < n, 0 < level 1 1 i
    have t := fun X (hX : X < 2) => total_ge S hw one_lt_two hX (fun e h => ⟨ext 1 one_lt_two X hX, dom 1 one_lt_two X hX e h⟩)
      (form_sos k0 k1 fun l h => (mu0 l (h.trans_le hM)).le) k0
      (fun i j => HU n (level 1 1) (Numerics.beta 1) (shift 1 X i j)
        fun l => if l = n then Y 1 X i j n else Y 1 X i j l + Y 1 X i j n)
      (fun i j => by rw [sym, Y_symm S one_lt_two hX]) (pos X hX)
      (fun i hi j hj => by
        --> X : ℕ;  hX : X < 2;  i : ℕ;  hi : i < modes 1 X;  j : ℕ;  hj : j < modes 1 X
        --> ⊢ (HU n (level 1 1) (beta 1) (shift 1 X i j) fun l => if l = n then Y 1 X i j n else Y 1 X i j l + Y 1 X i j n) ≤ pair 1 X i j
        obtain ⟨le, lump⟩ := top 1 one_lt_two X i j
        --> le : s * blocks 1 X i j ≤ n
        --> lump : s * blocks 1 X i j = n ∨ 0 < floor 1 X i ∧ s * blocks 1 X i j ≤ n ∧ ∀ l < n, s * blocks 1 X i j ≤ l → Y 1 X i j l = 0
        rw [pair_high, HU_eq]
        --> ⊢ HW n (level 1 1) (beta 1) (beta 1 n ^ 2) (shift 1 X i j) (Y 1 X i j) (Y 1 X i j n) ≤ fastU s (blocks 1 X i j) (level 1 1) (beta 1) (lumped_weight (blocks 1 X i j)) (shift 1 X i j) (Y 1 X i j) (Y 1 X i j n) (planned 1 X i j 0) (planned 1 X i j 1) (planned 1 X i j 2) (planned 1 X i j 1 nb) (bottom 1 X i j)
        exact (lumpU mu0 (floor_le (pos X hX j hj) i) lump ..).trans (fastU_ge (fun l h => mu0 l (h.trans_le le))
          ((dens X hX i hi j hj).imp_right fun h k p l q => h k (p.trans_le le) l (q.trans_le le))
          (bottom_ok ..) ..)) (big X hX)
      fun i j g h0 h κ _ hg => tailU mu0 h0 h hM (Y0 1 one_lt_two X i j) hg (R := responses 1 X i) rfl κ _
    --> t : ∀ X < 2, (∑ i ∈ range (modes 1 X), ∑ j ∈ range (modes 1 X), HU n (level 1 1) (beta 1) (shift 1 X i j) fun l => if l = n then Y 1 X i j n else Y 1 X i j l + Y 1 X i j n) ≤ total 1 X
    exact add_le_add (mul_le_mul_of_nonneg_left (t 0 two_pos) (sq_nonneg _))
      (mul_le_mul_of_nonneg_left (t 1 one_lt_two) (sq_nonneg _))

end Anyon
end

theorem main : Facts → Claim (2.4762988439596680546004960904410841454082292251417070313) ∧ ¬Claim (2.4762988439596680546004960904410841454082292251417072286) :=
  fun F => Anyon.bounds F (by norm_num [statistics, Numerics.alpha]) (by norm_num [aspect, Numerics.length])
```
